# Müller energy of CH₂BBe₂: bounds proved in Lean

## Problem

I want rigorous lower and upper bounds on the Müller energy of a model transition state for passing a hydrogen atom from BH to CHBe₂, in hartree. The functional is Hartree-Fock's, with the density matrix in its exchange term replaced by its operator square root. I mean the infimum over all one-electron density matrices that are the same for both spins, with occupations between 0 and 1 that add up to 21. The model is nonrelativistic, with no basis set. The nuclei are fixed points, and the energy includes their repulsion. The Lean file below gives their positions in bohr.

## Result

The exact value is between -99.7821 and -93.9865. The bounds differ by 5.8% of the size of the lower one.

## The claim in Lean 4

```lean
import Mathlib

open MeasureTheory

abbrev Space := EuclideanSpace ℝ (Fin 3)

/-- `N` quantum particles: their masses, their potential energy, and a condition on their wave function. -/
structure Particles (N : ℕ) where
  mass : Fin N → ℝ
  potential : (Fin N → Space) → ℝ
  Allowed : ((Fin N → Space) → ℝ) → Prop

def Particles.IsState {N : ℕ} (S : Particles N) (ψ : (Fin N → Space) → ℝ) : Prop :=
  ContDiff ℝ (⊤ : ℕ∞) ψ ∧ HasCompactSupport ψ ∧ S.Allowed ψ ∧ ∫ x, ψ x ^ 2 = 1

noncomputable def kinetic {N : ℕ} (mass : Fin N → ℝ) (ψ : (Fin N → Space) → ℝ)
    (x : Fin N → Space) : ℝ :=
  ∑ i, ∑ k, fderiv ℝ ψ x (Pi.single i (EuclideanSpace.single k 1)) ^ 2 / (2 * mass i)

noncomputable def Particles.energy {N : ℕ} (S : Particles N) (ψ : (Fin N → Space) → ℝ) : ℝ :=
  ∫ x, (kinetic S.mass ψ x + S.potential x * ψ x ^ 2)

noncomputable def Particles.groundEnergy {N : ℕ} (S : Particles N) : ℝ :=
  sInf (S.energy '' {ψ | S.IsState ψ})

/-- The Pauli principle for electrons, of which the first `up` have spin up and the rest spin down. -/
def Pauli {N : ℕ} (up : ℕ) (ψ : (Fin N → Space) → ℝ) : Prop :=
  ∀ i j : Fin N, i ≠ j → (i.val < up ↔ j.val < up) → ∀ x, ψ (x ∘ Equiv.swap i j) = -ψ x

/-- The Coulomb energy of electrons at `x`, among nuclei given as (charge, position). -/
noncomputable def coulomb {N : ℕ} (nuclei : List (ℝ × Space)) (x : Fin N → Space) : ℝ :=
  ∑ i, ((∑ j ∈ Finset.Iio i, 1 / ‖x i - x j‖) - (nuclei.map fun n => n.1 / ‖x i - n.2‖).sum)

/-- The Coulomb repulsion of the nuclei, with each pair counted once. -/
noncomputable def nuclearRepulsion : List (ℝ × Space) → ℝ
  | [] => 0
  | n :: rest => (rest.map fun m => n.1 * m.1 / ‖n.2 - m.2‖).sum + nuclearRepulsion rest

/-- `N` electrons, `up` of them with spin up, among fixed nuclei. -/
noncomputable def molecule (N up : ℕ) (nuclei : List (ℝ × Space)) : Particles N where
  mass _ := 1
  potential x := coulomb nuclei x + nuclearRepulsion nuclei
  Allowed := Pauli up

/-- The same particles, with a further condition on their wave function. -/
def Particles.restrict {N : ℕ} (S : Particles N) (P : ((Fin N → Space) → ℝ) → Prop) : Particles N :=
  { S with Allowed := fun ψ => S.Allowed ψ ∧ P ψ }

/-- The same particles, with `V` added to their potential energy. -/
def Particles.perturb {N : ℕ} (S : Particles N) (V : (Fin N → Space) → ℝ) : Particles N :=
  { S with potential := fun x => S.potential x + V x }

/-- The energy levels, by the min-max principle. They are counted from 0, with multiplicity. -/
noncomputable def Particles.level {N : ℕ} (S : Particles N) (k : ℕ) : ℝ :=
  sInf {E | ∃ ψ : Fin (k + 1) → (Fin N → Space) → ℝ, ∀ c : Fin (k + 1) → ℝ, ∑ a, c a ^ 2 = 1 →
    S.IsState (∑ a, c a • ψ a) ∧ S.energy (∑ a, c a • ψ a) ≤ E}

noncomputable def mean {N : ℕ} (f ψ : (Fin N → Space) → ℝ) : ℝ :=
  ∫ x, f x * ψ x ^ 2

/-- The value of `A` in the ground state, or its least value if there are several: the lower limit of
`A ψ` as the energy of `ψ` tends to the lowest. -/
noncomputable def Particles.groundValue {N : ℕ} (S : Particles N) (A : ((Fin N → Space) → ℝ) → ℝ) : ℝ :=
  sSup {a | ∃ ε > 0, ∀ ψ, S.IsState ψ → S.energy ψ ≤ S.groundEnergy + ε → a ≤ A ψ}

noncomputable def gradientEnergy (φ : Space → ℝ) : ℝ :=
  ∫ r, ∑ k, fderiv ℝ φ r (EuclideanSpace.single k 1) ^ 2 / 2

noncomputable def selfRepulsion (ρ : Space → ℝ) : ℝ :=
  (∫ r, ∫ r', ρ r * ρ r' / ‖r - r'‖) / 2

/-- The classical Coulomb energy of the nuclei and of electrons with the density `ρ`. -/
noncomputable def electrostatic (nuclei : List (ℝ × Space)) (ρ : Space → ℝ) : ℝ :=
  nuclearRepulsion nuclei + selfRepulsion ρ - ∫ r, (nuclei.map fun n => n.1 / ‖r - n.2‖).sum * ρ r

def AreOrbitals {n : ℕ} (φ : Fin n → Space → ℝ) : Prop :=
  (∀ i, ContDiff ℝ (⊤ : ℕ∞) (φ i) ∧ HasCompactSupport (φ i)) ∧
    ∀ i j, ∫ r, φ i r * φ j r = if i = j then 1 else 0

/-- `N` electrons, with `w i` of each spin in the orbital `φ i`. -/
def IsDensityMatrix {n : ℕ} (N : ℕ) (w : Fin n → ℝ) (φ : Fin n → Space → ℝ) : Prop :=
  AreOrbitals φ ∧ (∀ i, 0 ≤ w i ∧ w i ≤ 1) ∧ 2 * ∑ i, w i = N

noncomputable def hartree {n : ℕ} (nuclei : List (ℝ × Space)) (w : Fin n → ℝ)
    (φ : Fin n → Space → ℝ) : ℝ :=
  2 * (∑ i, w i * gradientEnergy (φ i)) + electrostatic nuclei fun r => 2 * ∑ i, w i * φ i r ^ 2

noncomputable def muller {n : ℕ} (nuclei : List (ℝ × Space)) (w : Fin n → ℝ)
    (φ : Fin n → Space → ℝ) : ℝ :=
  hartree nuclei w φ - 2 * ∑ i, ∑ j, √(w i * w j) * selfRepulsion (φ i * φ j)

noncomputable def nuclei : List (ℝ × Space) :=
  [(5, !₂[-6.515, -0.369, 0]), (1, !₂[-3.622, -0.006, 0]), (4, !₂[4.838, -1.571, 0]),
   (6, !₂[2.603, 0.665, 0]), (4, !₂[-0.531, 0.381, 0]), (1, !₂[3.353, 2.617, 0])]

noncomputable def quantity : ℝ :=
  sInf {E | ∃ (n : ℕ) (w : Fin n → ℝ) (φ : Fin n → Space → ℝ),
    IsDensityMatrix 21 w φ ∧ E = muller nuclei w φ}

def Claim (bound : ℝ) : Prop :=
  bound ≤ quantity
```

## Numerical facts

These assertions were checked in ball arithmetic. The proof assumes them, as the proposition `Facts` about exact real numbers, with their definitions in the namespace `Numerics`. A body of `...` stands for an array in the certificate.

```python
# Left out here: 87 repetitive lines, which define qm_gauss_derivative, qm_gauss_coefficient, qm_boys_down, qm_hermite_coulomb, qm_expansion, qm_product, qm_overlap, qm_slopes, qm_triple, qm_cell, qm_below_gaussian, qm_below_shell and more.

def hk(s: Real, d: Real) -> Real:
    w = pi * s
    return exp(-d / s) / (w * sqrt(w))
def dd(x: Real, y: Real, z: Real) -> Real:
    return x * x + y * y + z * z
def hb(k: Real, s: Real, d: Real) -> Real:
    return (k + 6 / s - 4 * d / s**2) * hk(s, d)
def hbb(k: Real, s: Real, d: Real) -> Real:
    return (k**2 + 2 * k * (6 / s - 4 * d / s**2) + 60 / s**2 - 80 * d / s**3 + 16 * d**2 / s**4) * hk(s, d)
def bgb(k: Real, s: Real, t: Real, w: Real, a: Real, b: Real, c: Real) -> Real:
    return (k + 6 / s - 4 * (a + 3 * w / 2) / s**2) * (k + 6 / t - 4 * (b + 3 * w / 2) / t**2) + 16 / (s**2 * t**2) * (3 * w**2 / 2 + w * (a + b - c))
def ec(s: Real, d: Real) -> Real:
    r = sqrt(d)
    return erf(r / sqrt(s)) / r if 0.0000001 < d else 2 * (1 / sqrt(s)) / sqrt(pi) * boys(0, d / s)

def nz(n: Nat) -> Real:
    return 5 if n == 0 else 1 if n == 1 else 4 if n == 2 else 6 if n == 3 else 4 if n == 4 else 1
def nx(n: Nat, k: Nat) -> Real:
    return (-6.515 if n == 0 else -3.622 if n == 1 else 4.838 if n == 2 else 2.603 if n == 3 else -0.531 if n == 4 else 3.353) if k == 0 else (-0.369 if n == 0 else -0.006 if n == 1 else -1.571 if n == 2 else 0.665 if n == 3 else 0.381 if n == 4 else 2.617) if k == 1 else 0
enuc = sum(sum(nz(i) * nz(j) / sqrt(dd(nx(i, 0) - nx(j, 0), nx(i, 1) - nx(j, 1), nx(i, 2) - nx(j, 2))) for i in range(j)) for j in range(6))

def nb() -> Nat: ...
def nm() -> Nat: ...
def nu() -> Nat: ...
def ui(i0: Nat) -> Nat: ...
def kn(i0: Nat) -> Nat: ...
def kk(i0: Nat) -> Nat: ...
def rn(i0: Nat) -> Nat: ...
def kap() -> Real: ...
def cs(i0: Nat) -> Real: ...
def cx(i0: Nat, i1: Nat) -> Real: ...
def ms(i0: Nat) -> Real: ...
def mxd(i0: Nat, i1: Nat) -> Real: ...
def uq(i0: Nat) -> Real: ...
def kd(i0: Nat) -> Real: ...
def kc(i0: Nat, i1: Nat) -> Real: ...
def ks(i0: Nat, i1: Nat) -> Real: ...
def kh() -> Real: ...
def V1(i0: Nat, i1: Nat) -> Real: ...
def V2(i0: Nat, i1: Nat) -> Real: ...
def rc(i0: Nat, i1: Nat) -> Real: ...
def rs(i0: Nat, i1: Nat) -> Real: ...
def rx(i0: Nat, i1: Nat, i2: Nat) -> Real: ...
def rp(i0: Nat, i1: Nat) -> Real: ...
def rwt(i0: Nat) -> Real: ...
def rho() -> Real: ...
@table(nm(), 3)
def mx(i: Nat, k: Nat) -> Real:
    return nx(i // 36, k) if i < 216 else mxd(i,k)
assert 0 < kap() and 0 < rho() and all(0 < cs(a) for a in range(nb())) and all(0 < ms(i) for i in range(nm())) and all(ui(u) < nm() for u in range(nu()))
def kp(i: Nat) -> Real:
    return kap() * (exp(i * kh()) - 1)
assert all(0 < kk(e) and 0 <= kd(e) and 1 <= kd(e) * kp(kk(e)) and all(0 < ks(e,j) and 0 <= kc(e,j) for j in range(kn(e))) and all(1 <= (kp(i) + kap()) * (kd(e) + sum(kc(e,j) * exp(-ks(e,j) * kp(i + 1) / 4) for j in range(kn(e)))) for i in range(kk(e))) for e in range(2))
@table(nb(), nb())
def cd(a: Nat, b: Nat) -> Real:
    return dd(cx(a,0) - cx(b,0), cx(a,1) - cx(b,1), cx(a,2) - cx(b,2))
@table(nb(), nb())
def Bm(a: Nat, b: Nat) -> Real:
    return hb(kap(), cs(a) + cs(b), cd(a,b))
@table(nb(), nb())
def B2(a: Nat, b: Nat) -> Real:
    return hbb(kap(), cs(a) + cs(b), cd(a,b))
@table(nb(), nb())
def BV1(j: Nat, a: Nat) -> Real:
    return sum(Bm(a,b) * V1(j,b) for b in range(nb()))
@table(nb(), nb())
def BV2(j: Nat, a: Nat) -> Real:
    return sum(B2(a,b) * V2(j,b) for b in range(nb()))
assert psd(nb(), lambda a, b: Bm(a,b) - (0.000000000000001 if a == b else 0))
assert psd(nb(), lambda i, j: (1 if i == j else 0) - sum(V1(i,a) * BV1(j,a) for a in range(nb())))
assert psd(nb(), lambda i, j: (1 if i == j else 0) - sum(V2(i,a) * BV2(j,a) for a in range(nb())))
@table(nb(), nb())
def Wm(a: Nat, b: Nat) -> Real:
    return sum(V1(i,a) * V1(i,b) for i in range(nb()))
@table(nb(), nb())
def V3(j: Nat, a: Nat) -> Real:
    return sum(Bm(a,b) * V2(j,b) for b in range(nb()))
@table(nb(), nb())
def Sm(a: Nat, b: Nat) -> Real:
    return sum(V3(i,a) * V3(i,b) for i in range(nb()))
@table(nb(), nu())
def pq(a: Nat, u: Nat) -> Real:
    return uq(u) * hk(ms(ui(u)) + cs(a), dd(mx(ui(u),0) - cx(a,0), mx(ui(u),1) - cx(a,1), mx(ui(u),2) - cx(a,2)))
@table(nb(), nu())
def pw(a: Nat, u: Nat) -> Real:
    return ms(ui(u)) * cs(a) / (ms(ui(u)) + cs(a))
@table(nb(), nu(), 3)
def px(a: Nat, u: Nat, k: Nat) -> Real:
    return (cs(a) * mx(ui(u),k) + ms(ui(u)) * cx(a,k)) / (ms(ui(u)) + cs(a))
def k0(s: Real, d: Real) -> Real:
    return kd(1) * hk(s, d) + sum(kc(1,j) * hk(s + ks(1,j), d) for j in range(kn(1)))
def k1(s: Real, d: Real) -> Real:
    return kd(1) * hb(kap(), s, d) + sum(kc(1,j) * hb(kap(), s + ks(1,j), d) for j in range(kn(1)))
def k2(s: Real, d: Real) -> Real:
    return kd(1) * hbb(kap(), s, d) + sum(kc(1,j) * hbb(kap(), s + ks(1,j), d) for j in range(kn(1)))
assert all(0 < rwt(a) and all(0 < rs(a,j) for j in range(rn(a))) for a in range(nb()))
def kdd(a: Nat, b: Nat) -> Real:
    return sum(sum(rc(a,i) * k0(rs(a,i) + rs(b,j), dd(rx(a,i,0) - rx(b,j,0), rx(a,i,1) - rx(b,j,1), rx(a,i,2) - rx(b,j,2))) * rc(b,j) for j in range(rn(b))) for i in range(rn(a)))
@table(nb(), nb())
def Kdd(a: Nat, b: Nat) -> Real:
    return kdd(a,b) if b <= a else 0
@table(nb(), nb())
def Kdb(a: Nat, b: Nat) -> Real:
    return sum(rc(a,i) * k1(rs(a,i) + cs(b), dd(rx(a,i,0) - cx(b,0), rx(a,i,1) - cx(b,1), rx(a,i,2) - cx(b,2))) for i in range(rn(a)))
@table(nb(), nb())
def Kbb(a: Nat, b: Nat) -> Real:
    return k2(cs(a) + cs(b), cd(a,b))
@table(nb(), nb())
def Kbp(b: Nat, i: Nat) -> Real:
    return sum(rp(b,j) * Kbb(i,j) for j in range(nb()))
@table(nb())
def Ke(a: Nat) -> Real:
    return sum(sum(pq(a,i) * k0(pw(a,i) + pw(a,j), dd(px(a,i,0) - px(a,j,0), px(a,i,1) - px(a,j,1), px(a,i,2) - px(a,j,2))) * pq(a,j) for j in range(nu())) for i in range(nu())) - 2 * sum(sum(pq(a,i) * k0(pw(a,i) + rs(a,j), dd(px(a,i,0) - rx(a,j,0), px(a,i,1) - rx(a,j,1), px(a,i,2) - rx(a,j,2))) * rc(a,j) for j in range(rn(a))) for i in range(nu())) + kdd(a,a)
def Um(a: Nat, b: Nat) -> Real:
    return sum(pq(a,u) * hk(pw(a,u) + cs(b), dd(px(a,u,0) - cx(b,0), px(a,u,1) - cx(b,1), px(a,u,2) - cx(b,2))) for u in range(nu()))
def R1(a: Nat, b: Nat) -> Real:
    return Kdd(a,b) if b <= a else Kdd(b,a)
def R2(a: Nat, b: Nat) -> Real:
    return sum(rp(b,j) * Kdb(a,j) for j in range(nb()))
def R3(a: Nat, b: Nat) -> Real:
    return sum(rp(a,i) * Kbp(b,i) for i in range(nb()))
@table(nb(), nb())
def Fm(a: Nat, b: Nat) -> Real:
    return Um(a,b) + 1 / rho() * (R1(a,b) - 2 * R2(a,b) + R3(a,b)) + (Ke(a) / rwt(a) if a == b else 0)

def hl(c: Nat) -> Nat:
    return 0 if c == 0 else 1 if c < 4 else 2
@table(9)
def yn(c: Nat) -> Real:
    return sqrt((1 if c == 0 else 3 if c < 4 else 5 if c == 6 else 5 / 3 if c % 2 == 1 else 5 / 12) / (4 * pi))
def yy(c: Nat, x: Real, y: Real, z: Real) -> Real:
    return yn(c) * (1 if c == 0 else y if c == 1 else z if c == 2 else x if c == 3 else 6 * x * y if c == 4 else 3 * y * z if c == 5 else z * z - (x * x + y * y) / 2 if c == 6 else 3 * x * z if c == 7 else 3 * (x * x - y * y))
def mrec(n: Nat, k: Real, s: Real, z: Real) -> Real:
    return z if n == 0 else s / 2 * ((1 if n == 1 else (n - 1) * mrec(n - 2, k, s, z)) - k * mrec(n - 1, k, s, z))
def rmom(n: Nat, k: Real, s: Real) -> Real:
    return mrec(n, k, s, exp(k**2 * s / 4) * sqrt(s) * (sqrt(pi) / 2 * (1 - erf(k * sqrt(s) / 2))))
def yg(e: Nat, c: Nat, d: Nat, s: Real, t: Real) -> Real:
    return hk(s, 0) * hk(t, 0) * rmom(2 + e + 2 * hl(c), 0, s * t / (s + t)) if c == d else 0
def ys(k: Real, c: Nat, s: Real, d: Nat, j: Nat) -> Real:
    l = hl(c)
    return hk(s, 0) * (2 * k)**(l + 1) * sqrt(factorial(j) / factorial(j + 2 * l + 1)) * sum((-1)**i * choose(j + (2 * l + 1), i + (2 * l + 1)) / factorial(i) * (2 * k)**i * rmom(2 + 2 * l + i, k, s) for i in range(j + 1)) if c == d else 0

def lam(j: Nat, y: Real) -> Real:
    return (1 / 2 - y)**2 / 2 if j == 0 else 3 / 4 - y**2 if j == 1 else (1 / 2 + y)**2 / 2
def spn() -> Nat: ...
def spp(i: Nat) -> Real: ...
def spk(i: Nat) -> Nat: ...
@table(spn())
def spc(i: Nat) -> Real:
    return cos(spp(i)) - 1
@table(spn())
def sps(i: Nat) -> Real:
    return sin(spp(i))
@table(spn())
def spg(i: Nat) -> Real:
    return exp(-spp(i)**2 / 8)
@table(spn())
def spt(i: Nat) -> Real:
    return 0.0013 * spp(i) + 0.0096 * spp(i)**3 - 1.5 * (spp(i + 1) - spp(i)) - 2 * spp(i) / spk(i)
def spd(i: Nat, y: Real) -> Real:
    return (1 + (y * y + 0.25) * spc(i) - spg(i) * cos(spp(i) * y))**2 + (y * sps(i) - spg(i) * sin(spp(i) * y))**2
assert 0 < spn() and spp(0) <= 0.12 and 6.2 <= spp(spn())
assert all(0 < spp(i) and 0 < spk(i) and 0 <= spt(i) and spg(i) - exp(-spp(i + 1)**2 / 8) <= 0.5 * (spp(i + 1) - spp(i)) and all(spd(i, k / spk(i) - 0.5) <= spt(i)**2 for k in range(spk(i) + 1)) for i in range(spn()))
def g1n(s: Real, x: Real) -> Real:
    return exp(-x * x / s)
def ghat(s: Real, h: Real, x: Real) -> Real:
    return g1n(s, x) * (1 - h * h / 8 * (4 * x * x / (s * s) - 2 / s))
def gsup(s: Real, h: Real, x: Real) -> Real:
    return g1n(s, max(0, abs(x) - h / 2))
def gdev(s: Real, h: Real, x: Real, a: Real, b: Real, c: Real, y: Real) -> Real:
    return lam(0, y) * a + lam(1, y) * b + lam(2, y) * c - g1n(s, x + h * y)
def gmax(n: Nat, s: Real, h: Real, x: Real, a: Real, b: Real, c: Real) -> Real:
    return 0 if n == 0 else max(gmax(n - 1, s, h, x, a, b, c), abs(gdev(s, h, x, a, b, c, (n - 1) / 12 - 1 / 2)))
def gerr(s: Real, h: Real, x: Real) -> Real:
    a = ghat(s, h, x - h)
    b = ghat(s, h, x)
    c = ghat(s, h, x + h)
    return gmax(13, s, h, x, a, b, c) + (abs(a - 2 * b + c) + h**2 * (4 * (abs(x) + h / 2)**2 / s**2 + 2 / s) * gsup(s, h, x)) / 1152

def nr(i0: Nat) -> Nat: ...
def rch(i0: Nat, i1: Nat) -> Nat: ...
def sJ() -> Nat: ...
def cf(i0: Nat, i1: Nat, i2: Nat) -> Real: ...
def fs(i0: Nat, i1: Nat) -> Real: ...
def hh(i0: Nat) -> Real: ...
def sk(i0: Nat) -> Real: ...
def se(i0: Nat) -> Real: ...
def et(i0: Nat) -> Real: ...
def dl(i0: Nat) -> Real: ...
def sb(i0: Nat) -> Real: ...
def sY(i0: Nat, i1: Nat, i2: Nat) -> Real: ...
def sig(c: Nat) -> Real:
    return hh(c)**2 / 2 if c < 5 else 0
def om(c: Nat) -> Real:
    return 2 * sk(c) * se(c) * (real(sJ()) + 1) - 1
assert all(0 < hh(c) and 0 < sk(c) and 0 < se(c) and 0 < om(c) and 1 <= 8 * sk(c) * se(c) and 0 < et(c) and 0 < dl(c) and sb(c)**2 * (1 + et(c)) <= 1 and all(0 < fs(c,i) for i in range(8)) and all(rch(c,r) < 9 for r in range(nr(c))) for c in range(6))
def c0(c: Nat, r: Nat, i: Nat) -> Real:
    return sb(c) * (cf(c,r,i) * (fs(c,i) / (fs(c,i) + sig(c)))**hl(rch(c,r)))
def fH(c: Nat, t: Real, r: Nat, q: Nat) -> Real:
    return sum(sum(cf(c,r,i) * ((fs(c,j) / (fs(c,j) + t))**hl(rch(c,q)) * yg(0, rch(c,r), rch(c,q), fs(c,i), fs(c,j) + t)) * cf(c,q,j) for j in range(8)) for i in range(8))
@table( 6, 14, 9 * sJ())
def sA(c : Nat, r: Nat, p: Nat) -> Real:
    return sum(c0(c,r,i) * ys(sk(c), rch(c,r), fs(c,i) + sig(c), p % 9, p // 9) for i in range(8))
@table( 6, 14, 14)
def sN(c : Nat, r: Nat, q: Nat) -> Real:
    return sum(sum(c0(c,r,i) * yg(1, rch(c,r), rch(c,q), fs(c,i) + sig(c), fs(c,j) + sig(c)) * c0(c,q,j) for j in range(8)) for i in range(8))
@table( 6, 9 * sJ(), 9 * sJ())
def sZ(c : Nat, p: Nat, a: Nat) -> Real:
    return (om(c) if a == p else 0) + sum(sA(c,r,p) * sY(c,a,r) for r in range(nr(c)))
assert all(psd(9 * sJ(), lambda a, b: 1 / om(c) * (sum(sZ(c,p,a) * sZ(c,p,b) for p in range(9 * sJ())) - sum(sY(c,a,r) * sum(sN(c,r,q) * sY(c,b,q) for q in range(nr(c))) for r in range(nr(c)))) - sum(sY(c,a,r) * sY(c,b,r) for r in range(nr(c))) - (2 * se(c) * sk(c) * real(sJ() - (hl(a % 9) + a // 9)) if a == b else 0)) for c in range(6))
assert all(psd(nr(c), lambda r, q: (dl(c) if r == q else 0) - (hh(c)**2 * 97.00226**2 * fH(c,0,r,q) - hh(c)**2 * 194 * 97.00226 * fH(c, hh(c)**2 / 2500, r, q) + hh(c)**2 * 9409 * fH(c, 2 * hh(c)**2 / 2500, r, q))) for c in range(5))
@table( 6, 14, 14)
def Gam(c : Nat, r: Nat, q: Nat) -> Real:
    return kd(0) * fH(c,0,r,q) + sum(kc(0,j) * fH(c, ks(0,j), r, q) for j in range(kn(0)))

def e1(s: Real, x: Real) -> Real:
    return erf(x / sqrt(s)) / 2
def e2(s: Real, x: Real) -> Real:
    return x * e1(s, x) + s / 2 * (exp(-x**2 / s) / sqrt(pi * s))
def near(a: Real, b: Real, x: Real) -> Real:
    return max(0, max(a - x, x - b))
def away(a: Real, b: Real, x: Real) -> Real:
    return max(x - a, b - x)

def tn() -> Nat: ...
def tl() -> Nat: ...
def tc() -> Nat: ...
def tA(i0: Nat, i1: Nat) -> Nat: ...
def tB(i0: Nat, i1: Nat) -> Nat: ...
def tch(i0: Nat) -> Nat: ...
def tax(i0: Nat) -> Nat: ...
def tlo(i0: Nat) -> Nat: ...
def thi(i0: Nat) -> Nat: ...
def tnode(i0: Nat) -> Nat: ...
def crd(i0: Nat, i1: Nat) -> Real: ...
def tE(i0: Nat) -> Real: ...
def tR() -> Real: ...
def epc() -> Real: ...
def lac() -> Real: ...
def ta(n: Nat, k: Nat) -> Real:
    return crd(k, tA(n,k))
def tb(n: Nat, k: Nat) -> Real:
    return crd(k, tB(n,k))
def usup(n: Nat) -> Real:
    return sum(max(uq(u) * hk(ms(ui(u)), dd(near(ta(n,0), tb(n,0), mx(ui(u),0)), near(ta(n,1), tb(n,1), mx(ui(u),1)), near(ta(n,2), tb(n,2), mx(ui(u),2)))), uq(u) * hk(ms(ui(u)), dd(away(ta(n,0), tb(n,0), mx(ui(u),0)), away(ta(n,1), tb(n,1), mx(ui(u),1)), away(ta(n,2), tb(n,2), mx(ui(u),2))))) for u in range(nu()))
assert 0 < tn() and 0 < epc() and 0 < lac() and tlo(0) == 0 and thi(0) == tl() and all(ta(0,k) <= -tR() and tR() <= tb(0,k) for k in range(3))
assert sum(abs(uq(u)) * hk(ms(ui(u)), max(0, tR() - sum(abs(mx(ui(u),k)) for k in range(3)))**2) for u in range(nu())) <= epc() * kap()
assert all((tch(n) == 0 and thi(n) == tlo(n) + 1 and tlo(n) < tl() and tnode(tlo(n)) == n) or (n < tch(n) and tch(n) + 1 < tn() and tlo(tch(n)) == tlo(n) and thi(tch(n) + 1) == thi(n) and tlo(tch(n) + 1) == thi(tch(n)) and tax(n) < 3 and ta(n,tax(n)) <= tb(tch(n),tax(n)) and tb(tch(n),tax(n)) <= tb(n,tax(n)) and ta(tch(n) + 1,tax(n)) == tb(tch(n),tax(n)) and all(ta(tch(n),k) == ta(n,k) and tb(tch(n) + 1,k) == tb(n,k) and (k == tax(n) or (tb(tch(n),k) == tb(n,k) and ta(tch(n) + 1,k) == ta(n,k))) for k in range(3))) for n in range(tn()))
assert all(usup(tnode(i)) <= epc() * (kap() + tE(i)) and 0 < tE(i) and all(ta(tnode(i),k) < tb(tnode(i),k) and tE(i) <= (pi / (tb(tnode(i),k) - ta(tnode(i),k)))**2 for k in range(3)) for i in range(tl()))
@table(3, nb(), tc())
def tT1(k: Nat, a: Nat, i: Nat) -> Real:
    return e1(cs(a), crd(k,i) - cx(a,k))
@table(3, tc(), tc(), kn(0))
def tT2(k: Nat, i: Nat, j: Nat, e: Nat) -> Real:
    return e2(ks(0,e), crd(k,j) - crd(k,i))
@table(tl(), nb())
def tO(i: Nat, a: Nat) -> Real:
    return prod(tT1(k,a,tB(tnode(i),k)) - tT1(k,a,tA(tnode(i),k)) for k in range(3))
@table(tl(), nb())
def tW(j: Nat, a: Nat) -> Real:
    return sum(Wm(a,b) * tO(j,b) for b in range(nb()))
def tK(n: Nat, m: Nat) -> Real:
    return kd(0) * prod(max(min(tb(n,k), tb(m,k)) - max(ta(n,k), ta(m,k)), 0) for k in range(3)) + sum(kc(0,e) * prod(tT2(k,tA(n,k),tB(m,k),e) - tT2(k,tA(n,k),tA(m,k),e) - tT2(k,tB(n,k),tB(m,k),e) + tT2(k,tB(n,k),tA(m,k),e) for k in range(3)) for e in range(kn(0)))
@table(tl(), tl())
def tM(i: Nat, j: Nat) -> Real:
    return tK(tnode(i), tnode(j)) - sum(tO(i,a) * tW(j,a) for a in range(nb())) if j <= i else 0
def twt(i: Nat) -> Real:
    return epc() * tE(i) / prod(tb(tnode(i),k) - ta(tnode(i),k) for k in range(3))
assert psd(tl(), lambda i, j: (lac() / twt(i) if i == j else 0) - (tM(i,j) if j <= i else tM(j,i)))

def pe(i0: Nat) -> Nat: ...
def blo(i0: Nat) -> Nat: ...
def bof(i0: Nat) -> Nat: ...
def nn() -> Nat: ...
def nf() -> Nat: ...
def ncl(i0: Nat) -> Nat: ...
def nv() -> Nat: ...
def vn(i0: Nat) -> Nat: ...
def vid(i0: Nat, i1: Nat) -> Nat: ...
def ne1() -> Nat: ...
def nl() -> Nat: ...
def sg(i0: Nat) -> Real: ...
def psi(i0: Nat, i1: Nat) -> Real: ...
def bs(i0: Nat, i1: Nat) -> Real: ...
def dnu() -> Real: ...
def th(i0: Nat) -> Real: ...
def nms(i0: Nat) -> Real: ...
def Md(i0: Nat, i1: Nat) -> Real: ...
def vm(i0: Nat) -> Real: ...
def ctr(i0: Nat, i1: Nat) -> Real: ...
def wf(i0: Nat) -> Real: ...
def mf() -> Real: ...
@table(nl(), nb())
def lv(j: Nat, a: Nat) -> Real:
    return sum(psi(j,b) * Bm(a,b) for b in range(nb()))
def ept(c: Nat) -> Real:
    return se(c) + dl(c) / et(c) + 42 * dnu()
@table( 6, nb(), nb())
def Am(c : Nat, a: Nat, b: Nat) -> Real:
    return (1 - ept(c)) * Bm(a,b) - Fm(a,b) + sum((1 + bs(c,j) / (1 + bs(c,j))) * (lv(j,a) * lv(j,b)) for j in range(nl()))
assert all(0 < th(c) and th(c) <= 1 - ept(c) - (rho() + sum(rwt(a) for a in range(nb()))) - (epc() + lac()) and all(0 <= bs(c,j) for j in range(nl())) for c in range(6))
assert all(pe(a) < nb() and pe(pe(a)) == a and sg(pe(a)) == -sg(a) for a in range(nb()))
@table(nb(), nb())
def Iv(i: Nat, a: Nat) -> Real:
    return ((1 if i == a else 0) - (sg(a) if i == pe(a) else 0)) / (1 + sg(a)**2)
@table(nb(), nb())
def WI(j: Nat, a: Nat) -> Real:
    return sum(Wm(a,b) * Iv(j,b) for b in range(nb()))
@table(nb(), nb())
def IW(i: Nat, j: Nat) -> Real:
    return sum(Iv(i,a) * WI(j,a) for a in range(nb()))
@table(nn(), nb(), nb())
def Mn(n: Nat, a: Nat, b: Nat) -> Real:
    return sum(Md(n, bof(a) + j) if b == blo(a) + j else 0 for j in range(a + 1 - blo(a)))
def nA(n: Nat, i: Nat, j: Nat) -> Real:
    return Mn(n,i,j) + 1 / th(ncl(n)) * IW(i,j)
def nB(c: Nat, m: Real, a: Nat, b: Nat) -> Real:
    return Am(c,a,b) + m * Sm(a,b)
def fA(a: Nat, b: Nat) -> Real:
    return (wf(a) if a == b else 0) + 1 / th(5) * Wm(a,b)
def fI(a: Nat, b: Nat) -> Real:
    return 1 if a == b else 0
assert all(psd(nb() + nb(), lambda i, j: (nA(n,i,j) if j < nb() else Iv(i, j - nb())) if i < nb() else (Iv(j, i - nb()) if j < nb() else nB(ncl(n), nms(n), i - nb(), j - nb()))) for n in range(nn()))
assert psd(nb() + nb(), lambda i, j: (fA(i,j) if j < nb() else fI(i, j - nb())) if i < nb() else (fI(j, i - nb()) if j < nb() else nB(5, mf(), i - nb(), j - nb())))
@table( 6, 14, nb(), 8)
def PC(c : Nat, r: Nat, a: Nat, i: Nat) -> Real:
    return cf(c,r,i) * (fs(c,i) / (fs(c,i) + cs(a)))**hl(rch(c,r)) * hk(fs(c,i) + cs(a), 0)
@table( 5, 3, ne1(), nb(), 8)
def EX(c : Nat, k: Nat, e: Nat, a: Nat, i: Nat) -> Real:
    return exp(-(cx(a,k) - ctr(k,e))**2 / (fs(c,i) + cs(a)))
@table(nn() - 1, nf())
def dM(n: Nat, j: Nat) -> Real:
    return Md(n + 1,j) - Md(n,j)
def vt(v: Nat) -> Real:
    return (vm(v) - nms(vn(v))) / (nms(vn(v) + 1) - nms(vn(v)))
def vok(v: Nat) -> Real:
    n = vn(v)
    c = ncl(n)
    t = vt(v)
    @table(nb(), 8)
    def vE(a: Nat, i: Nat) -> Real:
        return EX(c,0,vid(v,0),a,i) * EX(c,1,vid(v,1),a,i) * EX(c,2,vid(v,2),a,i)
    @table(nb(), 3)
    def vD(a: Nat, k: Nat) -> Real:
        return cx(a,k) - ctr(k,vid(v,k))
    @table(nr(c), nb())
    def vO(r: Nat, a: Nat) -> Real:
        return yy(rch(c,r), vD(a,0), vD(a,1), vD(a,2)) * sum(PC(c,r,a,i) * vE(a,i) for i in range(8))
    @table(nr(c), nb())
    def vS(r: Nat, a: Nat) -> Real:
        return vO(r,a) + sg(a) * vO(r,pe(a))
    @table(nf())
    def vM(j: Nat) -> Real:
        return Md(n,j) + t * dM(n,j)
    @table(nr(c), nb())
    def vT(r: Nat, a: Nat) -> Real:
        f = bof(a)
        l = blo(a)
        return sum(vM(f + j) * vS(r, l + j) for j in range(a + 1 - l))
    @table(nr(c), nr(c))
    def N0(r: Nat, q: Nat) -> Real:
        return 1 / th(c) * Gam(c,r,q) + sum(vS(r,a) * vT(q,a) for a in range(nb()))
    @table(nr(c), nr(c))
    def N1(r: Nat, q: Nat) -> Real:
        return 1 / 2 * (N0(r,q) + N0(q,r))
    @table(nr(c), nr(c))
    def N2(r: Nat, q: Nat) -> Real:
        return sum(N1(r,i) * N1(q,i) for i in range(nr(c)))
    @table(nr(c), nr(c))
    def N3(r: Nat, q: Nat) -> Real:
        return sum(N2(r,i) * N2(q,i) for i in range(nr(c)))
    @table(nr(c), nr(c))
    def N4(r: Nat, q: Nat) -> Real:
        return sum(N3(r,i) * N3(q,i) for i in range(nr(c)))
    @table(nr(c), nr(c))
    def N5(r: Nat, q: Nat) -> Real:
        return sum(N4(r,i) * N4(q,i) for i in range(nr(c)))
    return sum(sum(N5(r,q)**2 for q in range(nr(c))) for r in range(nr(c)))
assert nr(5) == 1 and rch(5,0) == 0 and all(0 <= wf(a) for a in range(nb()))
assert all(vn(v) + 1 < nn() and ncl(vn(v)) < 5 and ncl(vn(v) + 1) == ncl(vn(v)) and nms(vn(v)) <= vm(v) and vm(v) < nms(vn(v) + 1) and vok(v) <= 1 for v in range(nv()))
def fO(a: Nat, d: Real) -> Real:
    return yn(0) * sum(abs(PC(5,0,a,i)) * exp(-d / (fs(5,i) + cs(a))) for i in range(8))

def en() -> Nat: ...
def ech(i0: Nat) -> Nat: ...
def eax(i0: Nat) -> Nat: ...
def elf(i0: Nat) -> Nat: ...
def ecl(i0: Nat) -> Nat: ...
def eid(i0: Nat, i1: Nat) -> Nat: ...
def ev(i0: Nat, i1: Nat) -> Nat: ...
def nw() -> Nat: ...
def mp(i0: Nat) -> Nat: ...
def nvv() -> Nat: ...
def nce() -> Nat: ...
def ea(i0: Nat, i1: Nat) -> Real: ...
def eb(i0: Nat, i1: Nat) -> Real: ...
def eh(i0: Nat, i1: Nat) -> Real: ...
def eR() -> Real: ...
def mq(i0: Nat) -> Real: ...
def m0() -> Real: ...
def wg(i0: Nat, i1: Nat) -> Real: ...
def ws(i0: Nat, i1: Nat) -> Real: ...
def wx(i0: Nat, i1: Nat) -> Real: ...
def MS(c: Nat) -> Real:
    return se(c) * sk(c)**2 + (1 - ept(c)) * kap()
@table(nm())
def mc(i: Nat) -> Real:
    return mq(i) * hk(ms(i), 0)
@table(3, ne1(), nm())
def gH(k: Nat, e: Nat, i: Nat) -> Real:
    return ghat(ms(i), eh(k,e), ctr(k,e) - mx(i,k))
@table(3, ne1(), nm())
def gS(k: Nat, e: Nat, i: Nat) -> Real:
    return gsup(ms(i), eh(k,e), ctr(k,e) - mx(i,k))
@table(3, ne1(), nm())
def gE(k: Nat, e: Nat, i: Nat) -> Real:
    return gS(k,e,i) + gerr(ms(i), eh(k,e), ctr(k,e) - mx(i,k))
@table(nvv())
def vu(v: Nat) -> Real:
    return m0() + sum(mc(i) * (gH(0,vid(v,0),i) * gH(1,vid(v,1),i) * gH(2,vid(v,2),i)) for i in range(nm()))
@table(nce())
def cerr(l: Nat) -> Real:
    return sum(abs(mc(i)) * (gE(0,eid(l,0),i) * gE(1,eid(l,1),i) * gE(2,eid(l,2),i) - gS(0,eid(l,0),i) * gS(1,eid(l,1),i) * gS(2,eid(l,2),i)) for i in range(nm()))
def Om(j: Nat, d: Real) -> Real:
    return sum(wg(j,e) * (1 - exp(-d / ws(j,e)))**6 for e in range(nw()))
def oj(j: Nat, k: Nat) -> Real:
    return real(j // 9 if k == 0 else j // 3 % 3 if k == 1 else j % 3) - 1
assert 0 < en() and 0 <= mf() and all(all(0 <= wg(j,e) and 0 < ws(j,e) for e in range(nw())) for j in range(nl())) and all(ea(0,k) <= (0 if k == 2 else -eR()) and eR() <= eb(0,k) for k in range(3))
assert all(bs(5,j) <= Om(j, max(0, eR() - sum(abs(wx(j,k)) for k in range(3)))**2) for j in range(nl())) and mf() + MS(5) + sum(abs(mq(i)) * hk(ms(i), max(0, eR() - sum(abs(mx(i,k)) for k in range(3)))**2) for i in range(nm())) <= m0() and 1 / th(5) * Gam(5,0,0) + sum(wf(a) * fO(a, max(0, eR() - sum(abs(cx(a,k)) for k in range(3)))**2)**2 for a in range(nb())) <= 1
assert all((ech(n) == 0 and (ecl(elf(n)) < 6 and 0 < eh(0,eid(elf(n),0)) and all(eh(k,eid(elf(n),k)) == eh(0,eid(elf(n),0)) and ctr(k,eid(elf(n),k)) - eh(0,eid(elf(n),0)) / 2 <= ea(n,k) and eb(n,k) <= ctr(k,eid(elf(n),k)) + eh(0,eid(elf(n),0)) / 2 for k in range(3)) and all(bs(ecl(elf(n)),j) == 0 or bs(ecl(elf(n)),j) <= Om(j, dd(near(ea(n,0), eb(n,0), wx(j,0)), near(ea(n,1), eb(n,1), wx(j,1)), near(ea(n,2), eb(n,2), wx(j,2)))) for j in range(nl())) and all(all(eh(k,vid(ev(elf(n),j),k)) == eh(0,eid(elf(n),0)) and ctr(k,vid(ev(elf(n),j),k)) == ctr(k,eid(elf(n),k)) + eh(0,eid(elf(n),0)) * oj(j,k) for k in range(3)) and (vm(ev(elf(n),j)) if ecl(elf(n)) < 5 else mf()) + MS(ecl(elf(n))) + cerr(elf(n)) <= vu(ev(elf(n),j)) for j in range(27)) and ((ecl(elf(n)) < 5 and eh(0,eid(elf(n),0)) == hh(ecl(elf(n))) and all(ev(elf(n),j) < nv() and 0 <= vm(ev(elf(n),j)) and ncl(vn(ev(elf(n),j))) == ecl(elf(n)) for j in range(27))) or (ecl(elf(n)) == 5 and 1 / th(5) * Gam(5,0,0) + sum(wf(a) * fO(a, dd(near(ea(n,0), eb(n,0), cx(a,0)), near(ea(n,1), eb(n,1), cx(a,1)), near(ea(n,2), eb(n,2), cx(a,2))))**2 for a in range(nb())) <= 1)))) or (n < ech(n) and ech(n) + 1 < en() and eax(n) < 3 and ea(n,eax(n)) <= eb(ech(n),eax(n)) and eb(ech(n),eax(n)) <= eb(n,eax(n)) and ea(ech(n) + 1,eax(n)) == eb(ech(n),eax(n)) and all(ea(ech(n),k) == ea(n,k) and eb(ech(n) + 1,k) == eb(n,k) and (k == eax(n) or (eb(ech(n),k) == eb(n,k) and ea(ech(n) + 1,k) == ea(n,k))) for k in range(3))) for n in range(en()))
@table(nm())
def Uq(i: Nat) -> Real:
    return sum(uq(u) if ui(u) == i else 0 for u in range(nu()))
assert all((mp(i) == i and mx(i,2) == 0) or (mp(i) < nm() and mp(mp(i)) == i and ms(mp(i)) == ms(i) and mx(mp(i),0) == mx(i,0) and mx(mp(i),1) == mx(i,1) and mx(mp(i),2) == -mx(i,2)) for i in range(nm()))
assert all(pe(i) < nb() and pe(pe(i)) == i and cs(pe(i)) == cs(i) and cx(pe(i),0) == cx(i,0) and cx(pe(i),1) == cx(i,1) and cx(pe(i),2) == -cx(i,2) for i in range(nb()))
assert all(Uq(mp(i)) == Uq(i) for i in range(nm())) and all(mq(mp(i)) == mq(i) for i in range(nm())) and all(wx(j,2) == 0 and all(psi(j,pe(a)) == psi(j,a) for a in range(nb())) for j in range(nl()))

def zn() -> Nat: ...
def zc(i0: Nat) -> Real: ...
def za(i0: Nat) -> Real: ...
def z0() -> Real: ...
def zg(i0: Nat) -> Real: ...
def hq(i0: Nat) -> Real: ...
def lower() -> Real: ...
def zP(r: Real, t: Real, k: Nat) -> Real:
    return qm_below_poles(dnu() / 4, -1, 3, r, t, k) + sum(qm_below_gaussian(zc(j) * hk(za(j), 0), 1 / za(j), 3, r, t, k) for j in range(36))
assert 0 < dnu() and 0 < zn() and zg(0) == 0 and zg(zn()) == 0 and 216 <= nm() and all(0 < za(j) for j in range(36)) and all(ms(i) == za(i % 36) for i in range(216))
assert all(-z0() <= zP(zg(i), zg(i + 1), 0) + sum(min(0, zP(zg(i), zg(i + 1), k + 1)) for k in range(3)) for i in range(zn()))
def Vq(i: Nat) -> Real:
    return nz(i // 36) * zc(i % 36) if i < 216 else 0
assert all(mq(i) + 2 * Vq(i) <= Uq(i) + 2 * hq(i) for i in range(nm()))
def wB(j: Nat, s: Real, a: Nat, b: Nat) -> Real:
    w = cs(a) * cs(b) / (cs(a) + cs(b))
    @table(3)
    def X(k: Nat) -> Real:
        return (cs(b) * cx(a,k) + cs(a) * cx(b,k)) / (cs(a) + cs(b))
    @table(3)
    def Y(k: Nat) -> Real:
        return (w * wx(j,k) + s * X(k)) / (s + w)
    return hk(cs(a) + cs(b), cd(a,b)) * hk(s + w, dd(wx(j,0) - X(0), wx(j,1) - X(1), wx(j,2) - X(2))) * bgb(kap(), cs(a), cs(b), s * w / (s + w), dd(Y(0) - cx(a,0), Y(1) - cx(a,1), Y(2) - cx(a,2)), dd(Y(0) - cx(b,0), Y(1) - cx(b,1), Y(2) - cx(b,2)), cd(a,b))
@table(nl())
def ln2(j: Nat) -> Real:
    return sum(sum(psi(j,a) * B2(a,b) * psi(j,b) for b in range(nb())) for a in range(nb()))
@table(nl(), nw(), 7)
def wI(j: Nat, e: Nat, i: Nat) -> Real:
    return ln2(j) if i == 0 else sum(sum(psi(j,a) * wB(j, ws(j,e) / i, a, b) * psi(j,b) for b in range(nb())) for a in range(nb())) / hk(ws(j,e) / i, 0)
assert lower() <= show(enuc - 21 / 2 * (m0() + 42 * z0()) - sum(sum(hq(i) * hb(0, ms(i) + ms(j), dd(mx(i,0) - mx(j,0), mx(i,1) - mx(j,1), mx(i,2) - mx(j,2))) * hq(j) for j in range(nm())) for i in range(nm())) / (8 * pi) - sum(ln2(j) + sum(wg(j,e) * sum((-1)**i * choose(6, i) * wI(j,e,i) for i in range(7)) for e in range(nw())) for j in range(nl())))

c2p = 2 / sqrt(pi)
def un() -> Nat: ...
def um() -> Nat: ...
def us(i0: Nat) -> Real: ...
def ux(i0: Nat, i1: Nat) -> Real: ...
def uC(i0: Nat, i1: Nat) -> Real: ...
def upper() -> Real: ...
@table(un(), un())
def uS(a: Nat, b: Nat) -> Real:
    return hk(us(a) + us(b), dd(ux(a,0) - ux(b,0), ux(a,1) - ux(b,1), ux(a,2) - ux(b,2)))
@table(un(), un())
def uT(a: Nat, b: Nat) -> Real:
    return hb(0, us(a) + us(b), dd(ux(a,0) - ux(b,0), ux(a,1) - ux(b,1), ux(a,2) - ux(b,2)))
@table(un(), un())
def uW(a: Nat, b: Nat) -> Real:
    return us(a) * us(b) / (us(a) + us(b))
@table(un(), un(), 3)
def uX(a: Nat, b: Nat, k: Nat) -> Real:
    return (us(b) * ux(a,k) + us(a) * ux(b,k)) / (us(a) + us(b))
@table(um(), un())
def uCS(j: Nat, a: Nat) -> Real:
    return sum(uS(a,b) * uC(j,b) for b in range(un()))
@table(um(), um())
def uO(i: Nat, j: Nat) -> Real:
    return sum(uC(i,a) * uCS(j,a) for a in range(un()))
@table(um(), un())
def uOC(i: Nat, b: Nat) -> Real:
    return sum(uO(i,j) * uC(j,b) for j in range(um()))
@table(un(), un())
def uP(a: Nat, b: Nat) -> Real:
    return sum(uC(i,a) * uOC(i,b) for i in range(um()))
@table(un(), un())
def uG(a: Nat, b: Nat) -> Real:
    return sum(uC(i,a) * uC(i,b) for i in range(um()))
ut = 21 / 2 / sum(sum(uO(i,j) * uO(i,j) for j in range(um())) for i in range(um()))
@table(un(), un())
def uQ(a: Nat, b: Nat) -> Real:
    return 4 * ut * uP(a,b)
def uE(a: Nat, b: Nat, c: Nat, d: Nat) -> Real:
    return uS(c,d) * (uQ(a,b) * uP(c,d) - uG(a,c) * uG(b,d) - uG(a,d) * uG(b,c)) * ec(uW(a,b) + uW(c,d), dd(uX(a,b,0) - uX(c,d,0), uX(a,b,1) - uX(c,d,1), uX(a,b,2) - uX(c,d,2)))
assert 0 < ut and all(0 < us(a) for a in range(un()))
def tw(a: Nat, b: Nat) -> Real:
    return 1 if a == b else 2
assert all(sum(abs(uO(i,j)) for j in range(um())) < 2 * uO(i,i) and ut * sum(abs(uO(i,j)) for j in range(um()))**2 < 1 for i in range(um()))
def uF(a: Nat, c: Nat) -> Real:
    return sum(tw(a,b) * (uS(a,b) * sum(tw(c,d) * uE(a,b,c,d) for d in range(c + 1))) for b in range(a + 1)) if c < a + 1 else 0
@table(32768)
def bgr(i: Nat) -> Real:
    return i / 512
@table(32768, 4)
def bta(i: Nat, k: Nat) -> Real:
    return boys(k, bgr(i)) / factorial(k)
def bfind(n: Nat, w: Nat, i: Nat, x: Real) -> Nat:
    return i if n == 0 else bfind(n - 1, w // 2, i if x < bgr(i + w) else i + w, x)
def ecu(q: Real, s: Real, d: Real) -> Real:
    x = d / s
    i = bfind(15, 16384, 0, x)
    t = bgr(i) - x
    return c2p / sqrt(s) * (q * (bta(i,0) + t * (bta(i,1) + t * (bta(i,2) + t * bta(i,3)))) + abs(q) * 0.000000000001) if abs(t) < 0.002 else q * ec(s, d)
def uE2(a: Nat, b: Nat, c: Nat, d: Nat) -> Real:
    return ecu(uS(c,d) * (uQ(a,b) * uP(c,d) - uG(a,c) * uG(b,d) - uG(a,d) * uG(b,c)), uW(a,b) + uW(c,d), dd(uX(a,b,0) - uX(c,d,0), uX(a,b,1) - uX(c,d,1), uX(a,b,2) - uX(c,d,2)))
@table(un(), un())
def uF2(a: Nat, c: Nat) -> Real:
    return sum(tw(a,b) * (uS(a,b) * sum(tw(c,d) * uE2(a,b,c,d) for d in range(c + 1))) for b in range(a + 1)) if c < a + 1 else 0
assert show(enuc + ut * sum(sum(uP(a,b) * (uT(a,b) - 2 * (uS(a,b) * sum(nz(n) * ec(uW(a,b), dd(uX(a,b,0) - nx(n,0), uX(a,b,1) - nx(n,1), uX(a,b,2) - nx(n,2))) for n in range(6)))) for b in range(un())) for a in range(un())) + ut / 2 * sum(sum(tw(a,c) * uF2(a,c) for c in range(a + 1)) for a in range(un()))) < upper()

assert -99.7821 <= lower() and upper() <= -93.9865


bits = 144
```

The certificate's arrays, by value or by size: un = 160; um = 156; us: 160; ux: 160 × 3; uC: 156 × 160; upper = -93.98899515972508; spn = 5617; spp: 5618; spk: 5617; tn = 7399; tl = 3700; tc = 296; tA: 7399 × 3; tB: 7399 × 3; tch: 7399; tax: 7399; tlo: 7399; thi: 7399; tnode: 3700; crd: 3 × 296; tE: 3700; tR = 16.0; epc = 0.125; lac = 0.2638583881707515; rn: 277; rc: 277 × 90; rs: 277 × 90; rx: 277 × 90 × 3; rp: 277 × 277; rwt: 277; nb = 277; nm = 805; nu = 142; ui: 142; kn = [23, 6]; kk = [319692, 258275]; kap = 0.4; cs: 277; cx: 277 × 3; ms: 805; mxd: 805 × 3; uq: 142; kd = [2.886789584036083e-07, 6.224109070677273e-06]; kc: 2 × 26; ks: 2 × 26; kh = 5e-05; V1: 277 × 277; V2: 277 × 277; rho = 0.1; hh = [0.0546875, 0.109375, 0.21875, 0.4375, 0.4375, 0.875]; sk = [4.938765491998554, 3.6825367016606454, 2.1947368613204037, 1.8734524796860261, 1.8345268739975775, 1.7548201530068133]; se: 6; et = [0.006, 0.012, 0.018000000000000002, 0.036000000000000004, 0.036000000000000004, 6e-05]; dl: 6; sb: 6; nr = [5, 5, 5, 1, 1, 1]; rch: 6 × 14; sJ = 16; cf: 6 × 14 × 8; fs: 6 × 8; sY: 6 × 144 × 14; pe: 277; blo: 277; bof: 278; nn = 96; nf = 23103; ncl: 96; nv = 55982; vn: 55982; vid: 74260 × 3; ne1 = 436; nl = 8; sg: 277; psi: 8 × 277; bs: 6 × 8; dnu = 2.6e-05; th = [0.4660984651270853, 0.4539202831456205, 0.4198842592642732, 0.338281173074254, 0.32479376946823, 0.3287034732215744]; nms: 96; Md: 96 × 23103; vm: 55982; ….

The calls to `show` printed:

```text
[-99.66706382854393382983618 +/- 1.85e-24]
[-93.98899615972507758256136 +/- 3.62e-24]
```

## Proof

Comments that start with `-->` or `/->` are Lean's own output: what is new in the first goal and its hypotheses before the next tactic, apart from very long entries. In them, … is a subterm that hasn't changed since that goal or hypothesis was last shown.

```lean
-- Left out here: 1098 repetitive declarations (Config, unit, unitOf, …, gd0).
section
noncomputable section
open MeasureTheory QM Real Finset Numerics
theorem gd2 (p x) : qm_gauss_derivative 2 p x = 4*p^2*x^2-2*p := by
  rw [qm_gauss_derivative]; simp [gd0]; rw [qm_gauss_derivative]; simp; ring
structure Bil (P : Fn → Prop) (Φ : Fn → Fn → ℝ) : Prop where
  symm : ∀ {f g}, P f → P g → Φ f g = Φ g f
  ss : ∀ (I J : Finset ℕ) (c d : ℕ → ℝ) (f g : ℕ → Fn), (∀ i ∈ I, P (f i)) → (∀ j ∈ J, P (g j)) →
    Φ (fun x => ∑ i ∈ I, c i * f i x) (fun x => ∑ j ∈ J, d j * g j x) = ∑ i ∈ I, ∑ j ∈ J, c i * Φ (f i) (g j) * d j
def lc (n : ℕ) (c : ℕ → ℝ) (f : ℕ → Fn) : Fn := fun x => ∑ i ∈ range n, c i * f i x
theorem sc {n : ℕ} {f g : ℕ → ℝ} (h : ∀ i < n, f i = g i) : ∑ i ∈ range n, f i = ∑ i ∈ range n, g i :=
  sum_congr rfl fun i hi => h i (mem_range.1 hi)
theorem sle {n : ℕ} {f g : ℕ → ℝ} (h : ∀ i < n, f i ≤ g i) : ∑ i ∈ range n, f i ≤ ∑ i ∈ range n, g i :=
  sum_le_sum fun i hi => h i (mem_range.1 hi)
theorem lc_rapid {n c f} (h : ∀ i < n, Rapid (f i)) : Rapid (lc n c f) := by
  induction n with
  | zero => unfold lc; simp; fun_prop
  | succ n ih =>
    have := ih fun i hi => h i (by omega)
    have := h n (by omega)
    unfold lc at *; simp only [sum_range_succ]; apply Rapid.add ‹_›; fun_prop
theorem lc_trial {n c f} (h : ∀ i < n, Trial (f i)) : Trial (lc n c f) := by
  induction n with
  | zero => unfold lc; simp; fun_prop
  | succ n ih =>
    have := ih fun i hi => h i (by omega)
    have := h n (by omega)
    unfold lc at *; simp only [sum_range_succ]; apply Trial.add ‹_›; fun_prop
theorem Bil.ll {P Φ} (h : Bil P Φ) {n m c d f g} (hf : ∀ i < n, P (f i)) (hg : ∀ i < m, P (g i)) :
    Φ (lc n c f) (lc m d g) = ∑ i ∈ range n, ∑ j ∈ range m, c i * Φ (f i) (g j) * d j :=
  h.ss _ _ _ _ _ _ (by simpa) (by simpa)
theorem Bil.l {P Φ} (h : Bil P Φ) {n c f g} (hf : ∀ i < n, P (f i)) (hg : P g) :
    Φ (lc n c f) g = ∑ i ∈ range n, c i * Φ (f i) g := by
  have := h.ll (c := c) (m := 1) (d := fun _ => 1) hf fun _ _ => hg
  --> this : Φ (lc n c f) (lc 1 (fun x => 1) fun x => g) = ∑ i ∈ range n, ∑ j ∈ range 1, c i * Φ (f i) g * 1
  unfold lc at *; /-> this : (Φ (fun x => ∑ i ∈ range n, c i * f i x) fun x => ∑ i ∈ range 1, (fun x => 1) i * (fun x => g) i x) = …  ⊢ Φ (fun x => ∑ i ∈ range n, c i * f i x) g = ∑ i ∈ range n, c i * Φ (f i) g -/ simpa using this
theorem Bil.r {P Φ} (h : Bil P Φ) {n c f g} (hf : ∀ i < n, P (f i)) (hg : P g) :
    Φ g (lc n c f) = ∑ i ∈ range n, c i * Φ g (f i) := by
  have := h.ll (d := c) (n := 1) (c := fun _ => 1) (fun _ _ => hg) hf
  --> this : Φ (lc 1 (fun x => 1) fun x => g) (lc n c f) = ∑ i ∈ range 1, ∑ j ∈ range n, 1 * Φ g (f j) * c j
  unfold lc at *; /-> this : (Φ (fun x => ∑ i ∈ range 1, (fun x => 1) i * (fun x => g) i x) fun x => ∑ i ∈ range n, c i * f i x) = …  ⊢ (Φ g fun x => ∑ i ∈ range n, c i * f i x) = ∑ i ∈ range n, c i * Φ g (f i) -/ simpa [mul_comm] using this
theorem Bil.q {P Φ} (h : Bil P Φ) {n c f} {M : ℕ → ℕ → ℝ} (hf : ∀ i < n, P (f i)) (hM : ∀ i < n, ∀ j < n, Φ (f i) (f j) = M i j) :
    Φ (lc n c f) (lc n c f) = quad n M c := by
  rw [h.ll hf hf]; /-> ⊢ ∑ i ∈ range n, ∑ j ∈ range n, c i * Φ (f i) (f j) * c j = quad n M c -/ exact sc fun i hi => sc fun j hj => by rw [hM i hi j hj]
theorem Bil.two {P Φ} (h : Bil P Φ) {f g} (hf : P f) (hg : P g) (a b : ℝ) :
    Φ (fun x => a * f x + b * g x) (fun x => a * f x + b * g x) = a^2 * Φ f f + 2*a*b * Φ f g + b^2 * Φ g g := by
  have H : ∀ i < 2, P (if i = 0 then f else g) := by intro i _; /-> i : ℕ;  a✝ : i < 2 -/ split <;> assumption
  have := h.ll (c := fun i => if i = 0 then a else b) (d := fun i => if i = 0 then a else b) H H
  --> this : Φ (lc 2 (fun i => if i = 0 then a else b) fun i => if i = 0 then f else g) (lc 2 (fun i => if i = 0 then a else b) fun i => if i = 0 then f else g) = ∑ i ∈ range 2, ∑ j ∈ range 2, (if i = 0 then a else b) * Φ (if i = 0 then f else g) (if j = 0 then f else g) * if j = 0 then a else b
  unfold lc at this
  --> this : (Φ (fun x => ∑ i ∈ range 2, (fun i => if i = 0 then a else b) i * (fun i => if i = 0 then f else g) i x) fun x => ∑ i ∈ range 2, (fun i => if i = 0 then a else b) i * (fun i => if i = 0 then f else g) i x) = …
  simp [sum_range_succ] at this
  --> this : (Φ (fun x => a * f x + b * g x) fun x => a * f x + b * g x) = a * Φ f f * a + a * Φ f g * b + (b * Φ g f * a + b * Φ g g * b)
  rw [this, h.symm hg hf]; /-> ⊢ a * Φ f f * a + a * Φ f g * b + (b * Φ f g * a + b * Φ g g * b) = … -/ ring
def ip (f g : Fn) : ℝ := ∫ x, f x * g x
def wp (V f g : Fn) : ℝ := ∫ x, V x * (f x * g x)
def kin (f g : Fn) : ℝ := 2 * form₁ (fun _ => 0) f g
def iact (K f g : Fn) : ℝ := ∫ x, ∫ y, f x * g y * K (x - y)
def cou (f g : Fn) : ℝ := ∫ x, ∫ y, f x * g y / ‖x - y‖
def pole (y : Space) : Fn := fun x => 1 / ‖x - y‖
theorem pole_w (y) : Weight (pole y) := by unfold pole; fun_prop
theorem ip_comm (f g) : ip f g = ip g f := by simp [ip, mul_comm]
theorem ip_nn (f) : 0 ≤ ip f f := integral_nonneg fun _ => mul_self_nonneg _
theorem ipB : Bil Rapid ip := ⟨fun _ _ => ip_comm _ _, fun I J c d f g hf hg =>
  integral_sum_mul_sum I J c d fun i hi j hj => by have := hf i hi; have := hg j hj; /-> this✝ : Rapid (f i);  this : Rapid (g j)  ⊢ Integrable (fun x => f i x * g j x) volume -/ fun_prop⟩
theorem wpB {V} (hV : Weight V) : Bil Rapid (wp V) := ⟨fun _ _ => by simp [wp, mul_comm], fun I J c d f g hf hg => by
  --> ⊢ (wp V (fun x => ∑ i ∈ I, c i * f i x) fun x => ∑ j ∈ J, d j * g j x) = ∑ i ∈ I, ∑ j ∈ J, c i * wp V (f i) (g j) * d j
  have := integral_sum_mul_sum (μ := volume) (u := fun i x => V x * f i x) (w := g) I J c d fun i hi j hj => by have := hf i hi; have := hg j hj; /-> i : ℕ;  hi : i ∈ I;  j : ℕ;  hj : j ∈ J;  this✝ : Rapid (f i);  this : Rapid (g j)  ⊢ Integrable (fun x => V x * f i x * g j x) volume -/ fun_prop
  --> this : ∫ (x : Space), (∑ i ∈ I, c i * (V x * f i x)) * ∑ j ∈ J, d j * g j x = ∑ i ∈ I, ∑ j ∈ J, (c i * ∫ (x : Space), V x * f i x * g j x) * d j
  simp only [mul_left_comm _ (V _), ← mul_sum] at this
  --> this : ∫ (x : Space), (V x * ∑ i ∈ I, c i * f i x) * ∑ j ∈ J, d j * g j x = …
  simpa only [wp, mul_assoc] using this⟩
theorem kinB : Bil Trial kin := ⟨fun _ _ => by simp [kin, form₁, mul_comm], fun I J c d f g hf hg => by
  --> ⊢ (kin (fun x => ∑ i ∈ I, c i * f i x) fun x => ∑ j ∈ J, d j * g j x) = ∑ i ∈ I, ∑ j ∈ J, c i * kin (f i) (g j) * d j
  unfold kin; rw [form₁_sum_sum (by fun_prop) I J c d hf hg]; simp only [mul_sum]; congr! 2; /-> x✝¹ : ℕ;  a✝¹ : x✝¹ ∈ I;  x✝ : ℕ;  a✝ : x✝ ∈ J  ⊢ 2 * (c x✝¹ * form₁ (fun x => 0) (f x✝¹) (g x✝) * d x✝) = c x✝¹ * (2 * form₁ (fun x => 0) (f x✝¹) (g x✝)) * d x✝ -/ ring⟩
theorem kin_eq (f) : kin f f = ∫ x, gradSq f x := by
  simp [kin, form₁, gradSq, ← sum_div, integral_div, sq]; ring
theorem kin_nn (f) : 0 ≤ kin f f := by rw [kin_eq]; exact integral_nonneg fun _ => by unfold gradSq; positivity
theorem iact_int {K f g : Fn} (hK : Weight K) (hf : Rapid f) (hg : Rapid g) :
    Integrable (fun p : Space × Space => f p.1 * g p.2 * K (p.1 - p.2)) := by
  have : Weight fun p : Space × Space => K (p.1 - p.2) := hK.comp (by fun_prop)
  have : Rapid fun p : Space × Space => f p.1 * g p.2 := by fun_prop
  apply Decays.integrable; apply Weight.rapid_mul <;> assumption
theorem iactB {K} (hK : Weight K) (e : ∀ x y, K (x - y) = K (y - x)) : Bil Rapid (iact K) := ⟨fun hf hg => by
  --> ⊢ iact K f✝ g✝ = iact K g✝ f✝
  unfold iact; rw [integral_integral_swap (iact_int hK hf hg)]; congr! 4 with x y; rw [e y x]; /-> x y : Space  ⊢ f✝ y * g✝ x * K (x - y) = g✝ x * f✝ y * K (x - y) -/ ring,
  fun I J c d f g hf hg => by
  --> ⊢ (iact K (fun x => ∑ i ∈ I, c i * f i x) fun x => ∑ j ∈ J, d j * g j x) = ∑ i ∈ I, ∑ j ∈ J, c i * iact K (f i) (g j) * d j
  unfold iact; rw [interaction_sum_sum hK I J c d hf hg]; simp only [mul_sum]; congr! 2; /-> x✝¹ : ℕ;  a✝¹ : x✝¹ ∈ I;  x✝ : ℕ;  a✝ : x✝ ∈ J  ⊢ c x✝¹ * (d x✝ * ∫ (x : Space) (y : Space), f x✝¹ x * g x✝ y * K (x - y)) = (c x✝¹ * ∫ (x : Space) (y : Space), f x✝¹ x * g x✝ y * K (x - y)) * d x✝ -/ ring⟩
theorem couB : Bil Rapid cou := by
  convert iactB (K := fun x => 1 / ‖x‖) (by fun_prop) (fun x y => by simp only [norm_sub_rev x y])
  --> ⊢ cou = iact fun x => 1 / ‖x‖
  ext f g; /-> f g : Space → ℝ  ⊢ cou f g = iact (fun x => 1 / ‖x‖) f g -/ simp only [cou, iact, mul_one_div]
def GG (s : ℝ) (A : Space) : Fn := fun x => hk s (‖x - A‖^2)
def BG (k s : ℝ) (A : Space) : Fn := fun x => hb k s (‖x - A‖^2)
def vec (f : ℕ → ℝ) : Space := !₂[f 0, f 1, f 2]
@[simp] theorem vec_ap (f) (k : Fin 3) : vec f k = f k := by fin_cases k <;> rfl
theorem dd_eq (x y : Space) : ‖x - y‖^2 = dd (x 0 - y 0) (x 1 - y 1) (x 2 - y 2) := by
  rw [EuclideanSpace.norm_sq_eq]; simp [dd, Fin.sum_univ_three, sq]
theorem dd_vec (f g) : ‖vec f - vec g‖^2 = dd (f 0 - g 0) (f 1 - g 1) (f 2 - g 2) := dd_eq _ _
section
variable {s t w k : ℝ} {A B C : Space}
theorem hk_eq (hs : 0 < s) (d) : hk s d = (√(π*s)^3)⁻¹ * exp (-s⁻¹ * d) := by
  rw [pow_succ, sq_sqrt (by positivity)]; simp only [hk]; /-> ⊢ rexp (-d / s) / (π * s * √(π * s)) = (π * s * √(π * s))⁻¹ * rexp (-s⁻¹ * d) -/ ring_nf
theorem hk_pos (hs : 0 < s) (d) : 0 < hk s d := by rw [hk_eq hs]; positivity
theorem hk_anti (hs : 0 < s) {d e} (h : d ≤ e) : hk s e ≤ hk s d := by simp only [hk]; gcongr
theorem GG_t (hs : 0 < s) : Trial (GG s A) := by unfold GG; simp only [hk_eq hs]; /-> ⊢ Trial fun x => (√(π * s) ^ 3)⁻¹ * rexp (-s⁻¹ * ‖x - A‖ ^ 2) -/ fun_prop (disch := positivity)
theorem GG_r (hs : 0 < s) : Rapid (GG s A) := (GG_t hs).rapid
theorem BG_eq : BG k s A = fun x => (k + 6/s - 4*‖x-A‖^2/s^2) * GG s A x := rfl
theorem BG_r (hs : 0 < s) : Rapid (BG k s A) := by have := GG_r (A := A) hs; rw [BG_eq]; /-> this : Rapid (GG s A)  ⊢ Rapid fun x => (k + 6 / s - 4 * ‖x - A‖ ^ 2 / s ^ 2) * GG s A x -/ fun_prop
def mid (s t : ℝ) (A B : Space) : Space := .toLp 2 fun k => (t * A k + s * B k) / (s + t)
theorem mid_vec (f g) : mid s t (vec f) (vec g) = vec fun k => (t * f k + s * g k)/(s+t) := by ext k; /-> k : Fin 3  ⊢ (mid s t (vec f) (vec g)).ofLp k = (vec fun k => (t * f k + s * g k) / (s + t)).ofLp k -/ simp [mid]
theorem GG_mul (hs : 0 < s) (ht : 0 < t) (x) : GG s A x * GG t B x = hk (s+t) (‖A-B‖^2) * GG (s*t/(s+t)) (mid s t A B) x := by
  simp (disch := positivity) only [GG, hk_eq]
  --> ⊢ (√(π * s) ^ 3)⁻¹ * rexp (-s⁻¹ * ‖x - A‖ ^ 2) * ((√(π * t) ^ 3)⁻¹ * rexp (-t⁻¹ * ‖x - B‖ ^ 2)) = (√(π * (s + t)) ^ 3)⁻¹ * rexp (-(s + t)⁻¹ * ‖A - B‖ ^ 2) * ((√(π * (s * t / (s + t))) ^ 3)⁻¹ * rexp (-(s * t / (s + t))⁻¹ * ‖x - mid s t A B‖ ^ 2))
  rw [mul_mul_mul_comm, mul_mul_mul_comm _ (exp _), ← exp_add, ← exp_add]
  --> ⊢ (√(π * s) ^ 3)⁻¹ * (√(π * t) ^ 3)⁻¹ * rexp (-s⁻¹ * ‖x - A‖ ^ 2 + -t⁻¹ * ‖x - B‖ ^ 2) = (√(π * (s + t)) ^ 3)⁻¹ * (√(π * (s * t / (s + t))) ^ 3)⁻¹ * rexp (-(s + t)⁻¹ * ‖A - B‖ ^ 2 + -(s * t / (s + t))⁻¹ * ‖x - mid s t A B‖ ^ 2)
  congr 1
  --> ⊢ (√(π * s) ^ 3)⁻¹ * (√(π * t) ^ 3)⁻¹ = (√(π * (s + t)) ^ 3)⁻¹ * (√(π * (s * t / (s + t))) ^ 3)⁻¹
  · simp only [← mul_inv, ← mul_pow]; rw [← sqrt_mul (by positivity), ← sqrt_mul (by positivity)]; congr 3; /-> ⊢ π * s * (π * t) = π * (s + t) * (π * (s * t / (s + t))) -/ field_simp
  --> ⊢ rexp (-s⁻¹ * ‖x - A‖ ^ 2 + -t⁻¹ * ‖x - B‖ ^ 2) = rexp (-(s + t)⁻¹ * ‖A - B‖ ^ 2 + -(s * t / (s + t))⁻¹ * ‖x - mid s t A B‖ ^ 2)
  · congr 1; simp only [dd_eq, dd, mid]; field_simp; ring
def g1 (s x : ℝ) : ℝ := (√(π*s))⁻¹ * exp (-s⁻¹ * x^2)
theorem GG_prod (hs : 0 < s) (x) : GG s A x = ∏ k, g1 s (x k - A k) := by
  simp only [GG, hk_eq hs, dd_eq, dd, Fin.prod_univ_three, g1, mul_add, exp_add]; simp only [sq]; ring
def mom (s : ℝ) : ℕ → ℝ | 0 => 1 | 1 => 0 | n+2 => (n+1)*s/2 * mom s n
theorem g1_d (s x : ℝ) : HasDerivAt (g1 s) (-2*x/s * g1 s x) x :=
  ((((hasDerivAt_pow 2 x).const_mul (-s⁻¹)).exp).const_mul (√(π*s))⁻¹).congr_deriv (by simp [g1]; /-> ⊢ -((√(π * s))⁻¹ * (rexp (-(s⁻¹ * x ^ 2)) * (s⁻¹ * (2 * x)))) = -(2 * x) / s * ((√(π * s))⁻¹ * rexp (-(s⁻¹ * x ^ 2))) -/ ring)
theorem g1_mom (hs : 0 < s) (n) : ∫ x, x^n * g1 s x = mom s n := by
  have I (n : ℕ) : Integrable fun x => x^n * g1 s x := by
    have := (integrable_rpow_mul_exp_neg_mul_sq (inv_pos.2 hs) (s := n) (by linarith [n.cast_nonneg (α := ℝ)])).const_mul (√(π*s))⁻¹
    --> this : Integrable (fun x => (√(π * s))⁻¹ * (x ^ ↑n * rexp (-s⁻¹ * x ^ 2))) volume
    simpa only [g1, rpow_natCast, mul_left_comm] using this
  have R (n : ℕ) : ∫ x, x^(n+1) * g1 s x = n*s/2 * ∫ x, x^(n-1) * g1 s x := by
    have := integral_eq_zero_of_hasDerivAt_of_integrable (f := fun x => -s/2 * (x^n * g1 s x))
      (f' := fun x => x^(n+1) * g1 s x - n*s/2 * (x^(n-1) * g1 s x))
      (fun x => (((hasDerivAt_pow n x).mul (g1_d s x)).const_mul _).congr_deriv (by field_simp; ring)) ((I _).sub ((I _).const_mul _)) ((I _).const_mul _)
    --> this : ∫ (x : ℝ), x ^ (n + 1) * g1 s x - ↑n * s / 2 * (x ^ (n - 1) * g1 s x) = 0
    rw [integral_sub (I _) ((I _).const_mul _), integral_const_mul] at this; /-> this : (∫ (a : ℝ), a ^ (n + 1) * g1 s a) - ↑n * s / 2 * ∫ (a : ℝ), a ^ (n - 1) * g1 s a = 0 -/ linarith
  induction n using Nat.twoStepInduction with
  --> ⊢ ∫ (x : ℝ), x ^ 0 * g1 s x = mom s 0
  | zero => simp only [pow_zero, one_mul, g1, integral_const_mul, integral_gaussian, div_inv_eq_mul, mom]; /-> ⊢ (√(π * s))⁻¹ * √(π * s) = 1 -/ field_simp
  --> ⊢ ∫ (x : ℝ), x ^ 1 * g1 s x = mom s 1
  | one => rw [R 0]; /-> ⊢ ↑0 * s / 2 * ∫ (x : ℝ), x ^ (0 - 1) * g1 s x = mom s 1 -/ simp [mom]
  --> h : ∫ (x : ℝ), x ^ n * g1 s x = mom s n;  a✝ : ∫ (x : ℝ), x ^ (n + 1) * g1 s x = mom s (n + 1)
  --> ⊢ ∫ (x : ℝ), x ^ (n + 2) * g1 s x = mom s (n + 2)
  | more n h _ => rw [R]; /-> ⊢ ↑(n + 1) * s / 2 * ∫ (x : ℝ), x ^ (n + 1 - 1) * g1 s x = mom s (n + 2) -/ simp [mom, h]
def mono (e : Fin 3 → ℕ) (A x : Space) : ℝ := ∏ k, (x k - A k)^e k
theorem mono_int (hs : 0 < s) {ι} [Fintype ι] (c : ι → ℝ) (e : ι → Fin 3 → ℕ) : ∫ x, (∑ i, c i * mono (e i) A x) * GG s A x = ∑ i, c i * ∏ k, mom s (e i k) := by
  have := GG_r (A := A) hs
  --> this : Rapid (GG s A)
  simp only [sum_mul, mul_assoc]
  --> ⊢ ∫ (x : Space), ∑ x_1, c x_1 * (mono (e x_1) A x * GG s A x) = ∑ i, c i * ∏ k, mom s (e i k)
  rw [integral_finsetSum _ fun i _ => by simp only [mono, Fin.prod_univ_three]; /-> i : ι;  x✝ : i ∈ univ  ⊢ Integrable (fun x => c i * ((x.ofLp 0 - A.ofLp 0) ^ e i 0 * (x.ofLp 1 - A.ofLp 1) ^ e i 1 * (x.ofLp 2 - A.ofLp 2) ^ e i 2 * GG s A x)) volume -/ fun_prop]
  --> ⊢ ∑ i, ∫ (a : Space), c i * (mono (e i) A a * GG s A a) = ∑ i, c i * ∏ k, mom s (e i k)
  congr! 1 with i
  --> i : ι;  a✝ : i ∈ univ  ⊢ ∫ (a : Space), c i * (mono (e i) A a * GG s A a) = c i * ∏ k, mom s (e i k)
  simp only [integral_const_mul, mono, GG_prod hs, ← prod_mul_distrib]
  --> ⊢ c i * ∫ (a : Space), ∏ x, (a.ofLp x - A.ofLp x) ^ e i x * g1 s (a.ofLp x - A.ofLp x) = c i * ∏ k, mom s (e i k)
  congr 1
  --> ⊢ ∫ (a : Space), ∏ x, (a.ofLp x - A.ofLp x) ^ e i x * g1 s (a.ofLp x - A.ofLp x) = ∏ k, mom s (e i k)
  rw [← (PiLp.volume_preserving_toLp (Fin 3)).integral_comp (MeasurableEquiv.toLp 2 _).measurableEmbedding]
  --> ⊢ ∫ (x : Fin 3 → ℝ), ∏ x_1, ((WithLp.toLp 2 x).ofLp x_1 - A.ofLp x_1) ^ e i x_1 * g1 s ((WithLp.toLp 2 x).ofLp x_1 - A.ofLp x_1) ∂volume = ∏ k, mom s (e i k)
  refine (integral_fintype_prod_volume_eq_prod (fun k x => (x - A k)^e i k * g1 s (x - A k))).trans ?_
  --> ⊢ ∏ i_1, ∫ (x : ℝ), (x - A.ofLp i_1) ^ e i i_1 * g1 s (x - A.ofLp i_1) = ∏ k, mom s (e i k)
  congr! 1 with k
  --> k : Fin 3;  a✝ : k ∈ univ  ⊢ ∫ (x : ℝ), (x - A.ofLp k) ^ e i k * g1 s (x - A.ofLp k) = mom s (e i k)
  rw [← g1_mom hs]; /-> ⊢ ∫ (x : ℝ), (x - A.ofLp k) ^ e i k * g1 s (x - A.ofLp k) = ∫ (x : ℝ), x ^ e i k * g1 s x -/ exact integral_sub_right_eq_self (fun x => x^e i k * g1 s x) _
def ex7 : Fin 7 → Fin 3 → ℕ := ![![0,0,0],![1,0,0],![0,1,0],![0,0,1],![2,0,0],![0,2,0],![0,0,2]]
theorem quad_int (hw : 0 < w) (a b c d : ℝ) : ∫ x, ((a + b*‖x-A‖^2) * (c + d*‖x-B‖^2)) * GG w C x =
    (a + b*(‖C-A‖^2+3*w/2)) * (c + d*(‖C-B‖^2+3*w/2)) + b*d*(3*w^2/2 + w*(‖C-A‖^2+‖C-B‖^2-‖A-B‖^2)) := by
  let v (a b : ℝ) (A : Space) : Fin 7 → ℝ := ![a+b*‖C-A‖^2, 2*b*(C 0-A 0), 2*b*(C 1-A 1), 2*b*(C 2-A 2), b, b, b]
  have h (a b A x) : a + b*‖x-A‖^2 = ∑ i, v a b A i * mono (ex7 i) C x := by
    simp [v, Fin.sum_univ_succ, mono, Fin.prod_univ_three, ex7, dd_eq, dd]; ring
  convert mono_int (A := C) hw (fun p : Fin 7 × Fin 7 => v a b A p.1 * v c d B p.2) (fun p k => ex7 p.1 k + ex7 p.2 k) using 1
  --> ⊢ … = ∫ (x : Space), (∑ i, v a b A i.1 * v c d B i.2 * mono (fun k => ex7 i.1 k + ex7 i.2 k) C x) * GG w C x
  · congr! 3 with x
    --> x : Space
    --> ⊢ (a + b * ‖x - A‖ ^ 2) * (c + d * ‖x - B‖ ^ 2) = ∑ i, v a b A i.1 * v c d B i.2 * mono (fun k => ex7 i.1 k + ex7 i.2 k) C x
    rw [h, h, sum_mul_sum, Fintype.sum_prod_type]; congr! 2; simp only [mono, pow_add, prod_mul_distrib]; /-> x✝¹ : Fin 7;  a✝¹ : x✝¹ ∈ univ;  x✝ : Fin 7;  a✝ : x✝ ∈ univ  ⊢ (v a b A x✝¹ * ∏ x_1, (x.ofLp x_1 - C.ofLp x_1) ^ ex7 x✝¹ x_1) * (v c d B x✝ * ∏ x_1, (x.ofLp x_1 - C.ofLp x_1) ^ ex7 x✝ x_1) = v a b A x✝¹ * v c d B x✝ * ((∏ x_1, (x.ofLp x_1 - C.ofLp x_1) ^ ex7 x✝¹ x_1) * ∏ x_1, (x.ofLp x_1 - C.ofLp x_1) ^ ex7 x✝ x_1) -/ ring
  --> ⊢ … = ∑ i, v a b A i.1 * v c d B i.2 * ∏ k, mom w (ex7 i.1 k + ex7 i.2 k)
  · rw [Fintype.sum_prod_type]; simp [v, Fin.sum_univ_succ, Fin.prod_univ_three, ex7, dd_eq, dd, mom]; ring
theorem GG_int (hs : 0 < s) : ∫ x, GG s A x = 1 := by simpa using quad_int (A := A) (B := A) (C := A) hs 1 0 1 0
theorem ip_GG (hs : 0 < s) (ht : 0 < t) : ip (GG s A) (GG t B) = hk (s+t) (‖A-B‖^2) := by
  simp only [ip, GG_mul hs ht, integral_const_mul]; /-> ⊢ hk (s + t) (‖A - B‖ ^ 2) * ∫ (a : Space), GG (s * t / (s + t)) (mid s t A B) a = hk (s + t) (‖A - B‖ ^ 2) -/ rw [GG_int (by positivity), mul_one]
theorem ip_BG (hs : 0 < s) (ht : 0 < t) : ip (GG s A) (BG k t B) = hb k (s+t) (‖A-B‖^2) := by
  trans hk (s+t) (‖A-B‖^2) * ∫ x, ((1 + 0*‖x-A‖^2) * (k+6/t + (-4/t^2)*‖x-B‖^2)) * GG (s*t/(s+t)) (mid s t A B) x
  --> ⊢ ip (GG s A) (BG k t B) = hk (s + t) (‖A - B‖ ^ 2) * ∫ (x : Space), (1 + 0 * ‖x - A‖ ^ 2) * (k + 6 / t + -4 / t ^ 2 * ‖x - B‖ ^ 2) * GG (s * t / (s + t)) (mid s t A B) x
  · rw [← integral_const_mul, ip]; congr! 2 with x; rw [mul_left_comm (hk _ _), ← GG_mul hs ht, BG_eq]; /-> ⊢ GG s A x✝ * (fun x => (k + 6 / t - 4 * ‖x - B‖ ^ 2 / t ^ 2) * GG t B x) x✝ = (1 + 0 * ‖x✝ - A‖ ^ 2) * (k + 6 / t + -4 / t ^ 2 * ‖x✝ - B‖ ^ 2) * (GG s A x✝ * GG t B x✝) -/ ring
  --> ⊢ hk (s + t) (‖A - B‖ ^ 2) * ∫ (x : Space), (1 + 0 * ‖x - A‖ ^ 2) * (k + 6 / t + -4 / t ^ 2 * ‖x - B‖ ^ 2) * GG (s * t / (s + t)) (mid s t A B) x = hb k (s + t) (‖A - B‖ ^ 2)
  rw [quad_int (by positivity), hb, mul_comm]; congr 1; simp only [dd_eq, dd, mid]; field_simp; ring
theorem bgb_int {V : Fn} {c : ℝ} (hw : 0 < w) (h : ∀ x, V x * (GG s A x * GG t B x) = c * GG w C x) :
    wp V (BG k s A) (BG k t B) = c * bgb k s t w (‖C-A‖^2) (‖C-B‖^2) (‖A-B‖^2) := by
  trans c * ∫ x, ((k+6/s + (-4/s^2)*‖x-A‖^2) * (k+6/t + (-4/t^2)*‖x-B‖^2)) * GG w C x
  --> ⊢ wp V (BG k s A) (BG k t B) = c * ∫ (x : Space), (k + 6 / s + -4 / s ^ 2 * ‖x - A‖ ^ 2) * (k + 6 / t + -4 / t ^ 2 * ‖x - B‖ ^ 2) * GG w C x
  · rw [← integral_const_mul, wp]; congr! 2 with x; rw [mul_left_comm c, ← h, BG_eq, BG_eq]; /-> ⊢ V x✝ * ((fun x => (k + 6 / s - 4 * ‖x - A‖ ^ 2 / s ^ 2) * GG s A x) x✝ * (fun x => (k + 6 / t - 4 * ‖x - B‖ ^ 2 / t ^ 2) * GG t B x) x✝) = (k + 6 / s + -4 / s ^ 2 * ‖x✝ - A‖ ^ 2) * (k + 6 / t + -4 / t ^ 2 * ‖x✝ - B‖ ^ 2) * (V x✝ * (GG s A x✝ * GG t B x✝)) -/ ring
  --> ⊢ c * ∫ (x : Space), (k + 6 / s + -4 / s ^ 2 * ‖x - A‖ ^ 2) * (k + 6 / t + -4 / t ^ 2 * ‖x - B‖ ^ 2) * GG w C x = …
  rw [quad_int hw, bgb]; /-> ⊢ c * ((k + 6 / s + -4 / s ^ 2 * (‖C - A‖ ^ 2 + 3 * w / 2)) * (k + 6 / t + -4 / t ^ 2 * (‖C - B‖ ^ 2 + 3 * w / 2)) + -4 / s ^ 2 * (-4 / t ^ 2) * (3 * w ^ 2 / 2 + w * (‖C - A‖ ^ 2 + ‖C - B‖ ^ 2 - ‖A - B‖ ^ 2))) = c * ((k + 6 / s - 4 * (‖C - A‖ ^ 2 + 3 * w / 2) / s ^ 2) * (k + 6 / t - 4 * (‖C - B‖ ^ 2 + 3 * w / 2) / t ^ 2) + 16 / (s ^ 2 * t ^ 2) * (3 * w ^ 2 / 2 + w * (‖C - A‖ ^ 2 + ‖C - B‖ ^ 2 - ‖A - B‖ ^ 2))) -/ ring
theorem ip_BB (hs : 0 < s) (ht : 0 < t) : ip (BG k s A) (BG k t B) = hbb k (s+t) (‖A-B‖^2) := by
  have := bgb_int (k := k) (V := fun _ => 1) (w := s*t/(s+t)) (by positivity) fun x => (one_mul _).trans (GG_mul (A := A) (B := B) hs ht x)
  --> this : wp (fun x => 1) (BG k s A) (BG k t B) = hk (s + t) (‖A - B‖ ^ 2) * bgb k s t (s * t / (s + t)) (‖mid s t A B - A‖ ^ 2) (‖mid s t A B - B‖ ^ 2) (‖A - B‖ ^ 2)
  simp only [wp, one_mul] at this
  --> this : ∫ (x : Space), BG k s A x * BG k t B x = …
  have a : ‖mid s t A B - A‖^2 = (s/(s+t))^2 * ‖A-B‖^2 := by simp only [dd_eq, dd, mid]; field_simp; /-> ⊢ (t * A.ofLp 0 + s * B.ofLp 0 - A.ofLp 0 * (s + t)) ^ 2 + (t * A.ofLp 1 + s * B.ofLp 1 - (s + t) * A.ofLp 1) ^ 2 + (t * A.ofLp 2 + s * B.ofLp 2 - (s + t) * A.ofLp 2) ^ 2 = s ^ 2 * ((A.ofLp 0 - B.ofLp 0) ^ 2 + (A.ofLp 1 - B.ofLp 1) ^ 2 + (A.ofLp 2 - B.ofLp 2) ^ 2) -/ ring
  have b : ‖mid s t A B - B‖^2 = (t/(s+t))^2 * ‖A-B‖^2 := by simp only [dd_eq, dd, mid]; field_simp; /-> ⊢ (t * A.ofLp 0 + s * B.ofLp 0 - B.ofLp 0 * (s + t)) ^ 2 + (t * A.ofLp 1 + s * B.ofLp 1 - (s + t) * B.ofLp 1) ^ 2 + (t * A.ofLp 2 + s * B.ofLp 2 - (s + t) * B.ofLp 2) ^ 2 = t ^ 2 * ((A.ofLp 0 - B.ofLp 0) ^ 2 + (A.ofLp 1 - B.ofLp 1) ^ 2 + (A.ofLp 2 - B.ofLp 2) ^ 2) -/ ring
  rw [ip, this, hbb, mul_comm, a, b, bgb]; congr 1; field_simp; /-> ⊢ ((k * s + 6) * (s + t) ^ 2 * 2 - 4 * (s * ‖A - B‖ ^ 2 * 2 + t * (s + t) * 3)) * ((s + t) ^ 2 * 2 * (k * t + 6) - 4 * (t * ‖A - B‖ ^ 2 * 2 + s * (s + t) * 3)) + (s + t) * 2 * 16 * (s * t * (s + t) * 3 + ‖A - B‖ ^ 2 * 2 * (s ^ 2 + t ^ 2 - (s + t) ^ 2)) = s * t * 2 ^ 2 * ((s + t) * ((s + t) * (k * (k * (s + t) ^ 2 + 2 * (6 * (s + t) - 4 * ‖A - B‖ ^ 2)) + 60) - ‖A - B‖ ^ 2 * 80) + ‖A - B‖ ^ 4 * 16) -/ ring
theorem pd_GG (hs : 0 < s) (j) : pd (unit j) (GG s A) = fun x => -2/s * (x j - A j) * GG s A x := by
  ext x; unfold GG; simp only [hk_eq hs]
  --> x : Space
  --> ⊢ pd (unit j) (fun x => (√(π * s) ^ 3)⁻¹ * rexp (-s⁻¹ * ‖x - A‖ ^ 2)) x = -2 / s * (x.ofLp j - A.ofLp j) * ((√(π * s) ^ 3)⁻¹ * rexp (-s⁻¹ * ‖x - A‖ ^ 2))
  have d : DifferentiableAt ℝ (fun x : Space => ‖x-A‖^2) x := (differentiableAt_id.sub_const A).norm_sq ℝ
  rw [pd_comp (p := fun d => (√(π*s)^3)⁻¹ * exp (-s⁻¹*d)) (f := fun x : Space => ‖x-A‖^2) ((((hasDerivAt_id' _).const_mul _).exp).const_mul _) d, pd_norm_sq]; /-> ⊢ (√(π * s) ^ 3)⁻¹ * (rexp (-s⁻¹ * ‖x - A‖ ^ 2) * (-s⁻¹ * 1)) * (2 * (x.ofLp j - A.ofLp j)) = … -/ ring
theorem kin_GG (hs : 0 < s) {u} (hu : Trial u) : kin (GG s A) u + k * ip (GG s A) u = ip (BG k s A) u := by
  have sm : ContDiff ℝ 2 (GG s A) := by
    have : ContDiff ℝ 2 (fun x : Space => ‖x-A‖^2) := (contDiff_id.sub contDiff_const).norm_sq ℝ
    unfold GG; simp only [hk_eq hs]; /-> ⊢ ContDiff ℝ 2 fun x => (√(π * s) ^ 3)⁻¹ * rexp (-s⁻¹ * ‖x - A‖ ^ 2) -/ exact contDiff_const.mul (contDiff_const.mul this).exp
  have df := sm.differentiable (by simp)
  --> df : Differentiable ℝ (GG s A)
  have r := GG_r (A := A) hs
  --> r : Rapid (GG s A)
  have r' := BG_r (k := 0) (A := A) hs
  --> r' : Rapid (BG 0 s A)
  rw [kin, green₁ (h := fun x => BG 0 s A x / 2) [] (by fun_prop) (GG_t hs) hu (by fun_prop) (fun _ _ => sm.contDiffAt)]
  --> ⊢ (2 * ∫ (x : Space), BG 0 s A x / 2 * u x) + k * ip (GG s A) u = ip (BG k s A) u
  · simp only [ip, ← integral_const_mul]; rw [← integral_add (by fun_prop) (by fun_prop)]; congr! 2; simp only [BG_eq]; /-> ⊢ 2 * ((0 + 6 / s - 4 * ‖x✝ - A‖ ^ 2 / s ^ 2) * GG s A x✝ / 2 * u x✝) + k * (GG s A x✝ * u x✝) = (k + 6 / s - 4 * ‖x✝ - A‖ ^ 2 / s ^ 2) * GG s A x✝ * u x✝ -/ ring
  --> ⊢ ∀ x ∉ [], -lap (GG s A) x / 2 + 0 * GG s A x = BG 0 s A x / 2
  · intro x _
    --> x : Space;  a✝ : x ∉ []
    simp only [lap, pd_GG hs]
    --> ⊢ (-∑ x_1, pd (unit x_1) (fun x => -2 / s * (x.ofLp x_1 - A.ofLp x_1) * GG s A x) x) / 2 + 0 * GG s A x = BG 0 s A x / 2
    simp (disch := fun_prop) only [pd_mul, pd_const, pd_sub, pd_coord, pd_GG hs]
    --> ⊢ (-∑ x_1, ((0 * (x.ofLp x_1 - A.ofLp x_1) + -2 / s * ((if True then 1 else 0) - 0)) * GG s A x + -2 / s * (x.ofLp x_1 - A.ofLp x_1) * (-2 / s * (x.ofLp x_1 - A.ofLp x_1) * GG s A x))) / 2 + 0 * GG s A x = BG 0 s A x / 2
    simp [Fin.sum_univ_three, BG_eq, dd_eq, dd, QM.unit]; ring
theorem GG_h (hs : 0 < s) (x) : GG s A x = (√(π*s)^3)⁻¹ * hermiteGauss s⁻¹ ![0,0,0] (A - x) := by
  simp [GG, hk_eq hs, hermiteGauss, Fin.prod_univ_three, gd0, gd2, norm_sub_rev]
theorem ec_eq (hs : 0 < s) (X : Space) : ec s (‖X‖^2) = 2 * (1/√s) / √π * hermiteCoulomb 0 s⁻¹ ![0,0,0] X := by
  have e : X 0^2 + X 1^2 + X 2^2 = ‖X‖^2 := by rw [EuclideanSpace.norm_sq_eq]; /-> ⊢ X.ofLp 0 ^ 2 + X.ofLp 1 ^ 2 + X.ofLp 2 ^ 2 = ∑ i, ‖X.ofLp i‖ ^ 2 -/ simp [Fin.sum_univ_three]
  rw [hermiteCoulomb_zero, e]; simp only [ec, sqrt_sq (norm_nonneg X)]
  --> ⊢ (if 1e-7 < ‖X‖ ^ 2 then erf (‖X‖ / √s) / ‖X‖ else 2 * (1 / √s) / √π * boys 0 (‖X‖ ^ 2 / s)) = 2 * (1 / √s) / √π * ((-2 * s⁻¹) ^ 0 * boys 0 (s⁻¹ * ‖X‖ ^ 2))
  split_ifs with h
  --> h : 1e-7 < ‖X‖ ^ 2
  --> ⊢ erf (‖X‖ / √s) / ‖X‖ = 2 * (1 / √s) / √π * ((-2 * s⁻¹) ^ 0 * boys 0 (s⁻¹ * ‖X‖ ^ 2))
  · have := softCoulomb_eq_erf (1/√s) (r := ‖X‖) (by intro z; /-> z : ‖X‖ = 0  ⊢ False -/ norm_num [z] at h)
    --> this : softCoulomb (1 / √s) ‖X‖ = erf (1 / √s * ‖X‖) / ‖X‖
    rw [softCoulomb_eq_boys, div_pow, sq_sqrt hs.le] at this; /-> this : 2 * (1 / √s) / √π * boys 0 (1 ^ 2 / s * ‖X‖ ^ 2) = erf (1 / √s * ‖X‖) / ‖X‖ -/ simpa [div_eq_inv_mul] using this.symm
  --> h : ¬1e-7 < ‖X‖ ^ 2
  --> ⊢ 2 * (1 / √s) / √π * boys 0 (‖X‖ ^ 2 / s) = 2 * (1 / √s) / √π * ((-2 * s⁻¹) ^ 0 * boys 0 (s⁻¹ * ‖X‖ ^ 2))
  · simp [div_eq_inv_mul]
theorem ip_pole (hs : 0 < s) : ip (pole C) (GG s A) = ec s (‖A-C‖^2) := by
  simp only [ip, pole, GG_h hs, mul_left_comm (1 / _ : ℝ), integral_const_mul]
  --> ⊢ (√(π * s) ^ 3)⁻¹ * ∫ (a : Space), 1 / ‖a - C‖ * hermiteGauss s⁻¹ ![0, 0, 0] (A - a) = ec s (‖A - C‖ ^ 2)
  rw [hermiteGauss_coulomb (by positivity), ec_eq hs, pow_succ, sq_sqrt (by positivity), sqrt_mul pi_pos.le]; /-> ⊢ (π * s * (√π * √s))⁻¹ * (2 * π / s⁻¹ * hermiteCoulomb 0 s⁻¹ ![0, 0, 0] (A - C)) = 2 * (1 / √s) / √π * hermiteCoulomb 0 s⁻¹ ![0, 0, 0] (A - C) -/ field_simp
theorem cou_GG (hs : 0 < s) (ht : 0 < t) : cou (GG s A) (GG t B) = ec (s+t) (‖A-B‖^2) := by
  have e (a b c d r : ℝ) : a*b*(c*d)/r = a*c*(b*d/r) := by ring
  simp only [cou, GG_h hs, GG_h ht, e, integral_const_mul]
  --> ⊢ (√(π * s) ^ 3)⁻¹ * (√(π * t) ^ 3)⁻¹ * ∫ (a : Space) (a_1 : Space), hermiteGauss s⁻¹ ![0, 0, 0] (A - a) * hermiteGauss t⁻¹ ![0, 0, 0] (B - a_1) / ‖a - a_1‖ = ec (s + t) (‖A - B‖ ^ 2)
  rw [hermiteGauss_repulsion (by positivity) (by positivity), ec_eq (by positivity), show π/(s⁻¹+t⁻¹) = π*s*t/(s+t) by field_simp; /-> ⊢ s + t = t + s -/ ring]
  --> ⊢ (√(π * s) ^ 3)⁻¹ * (√(π * t) ^ 3)⁻¹ * (2 * π ^ 2 * √(π * s * t / (s + t)) / (s⁻¹ * t⁻¹) * ((-1) ^ (![0, 0, 0] 0 + ![0, 0, 0] 1 + ![0, 0, 0] 2) * hermiteCoulomb 0 (s⁻¹ * t⁻¹ / (s⁻¹ + t⁻¹)) (![0, 0, 0] + ![0, 0, 0]) (A - B))) = 2 * (1 / √(s + t)) / √π * hermiteCoulomb 0 (s + t)⁻¹ ![0, 0, 0] (A - B)
  simp (disch := positivity) only [pow_succ (√_) 2, sq_sqrt]
  --> ⊢ (π * s * √(π * s))⁻¹ * (π * t * √(π * t))⁻¹ * … = …
  simp (disch := positivity) only [sqrt_mul, sqrt_div]
  --> ⊢ (π * s * (√π * √s))⁻¹ * (π * t * (√π * √t))⁻¹ * (2 * π ^ 2 * (√π * √s * √t / √(s + t)) / (s⁻¹ * t⁻¹) * …) = …
  simp; field_simp; /-> ⊢ hermiteCoulomb 0 (1 / (t + s)) ![0, 0, 0] (A - B) = hermiteCoulomb 0 (1 / (s + t)) ![0, 0, 0] (A - B) -/ rw [add_comm]
theorem pole_BG (hs : 0 < s) : ip (pole C) (BG 0 s A) = 4*π * GG s A C := by
  have hp := inv_pos.2 hs
  --> hp : 0 < s⁻¹
  trans -(√(π*s)^3)⁻¹ * ∫ x, (1/‖x-C‖ * hermiteGauss s⁻¹ ![2,0,0] (A-x) + 1/‖x-C‖ * hermiteGauss s⁻¹ ![0,2,0] (A-x) + 1/‖x-C‖ * hermiteGauss s⁻¹ ![0,0,2] (A-x))
  --> ⊢ ip (pole C) (BG 0 s A) = -(√(π * s) ^ 3)⁻¹ * ∫ (x : Space), 1 / ‖x - C‖ * hermiteGauss s⁻¹ ![2, 0, 0] (A - x) + 1 / ‖x - C‖ * hermiteGauss s⁻¹ ![0, 2, 0] (A - x) + 1 / ‖x - C‖ * hermiteGauss s⁻¹ ![0, 0, 2] (A - x)
  · rw [← integral_const_mul, ip]; congr 1; ext x
    --> x : Space  ⊢ pole C x * BG 0 s A x = -(√(π * s) ^ 3)⁻¹ * (… + …)
    simp [pole, BG_eq, GG_h hs, hermiteGauss, Fin.prod_univ_three, gd0, gd2, dd_eq x A, dd]; ring
  --> ⊢ -(√(π * s) ^ 3)⁻¹ * ∫ (x : Space), 1 / ‖x - C‖ * hermiteGauss s⁻¹ ![2, 0, 0] (A - x) + 1 / ‖x - C‖ * hermiteGauss s⁻¹ ![0, 2, 0] (A - x) + 1 / ‖x - C‖ * hermiteGauss s⁻¹ ![0, 0, 2] (A - x) = 4 * π * GG s A C
  rw [integral_add (by fun_prop (disch := assumption)) (by fun_prop (disch := assumption)), integral_add (by fun_prop (disch := assumption)) (by fun_prop (disch := assumption))]
  --> ⊢ -(√(π * s) ^ 3)⁻¹ * (((∫ (a : Space), 1 / ‖a - C‖ * hermiteGauss s⁻¹ ![2, 0, 0] (A - a)) + ∫ (a : Space), 1 / ‖a - C‖ * hermiteGauss s⁻¹ ![0, 2, 0] (A - a)) + ∫ (a : Space), 1 / ‖a - C‖ * hermiteGauss s⁻¹ ![0, 0, 2] (A - a)) = 4 * π * GG s A C
  simp only [hermiteGauss_coulomb hp, hermiteCoulomb_succ_x, hermiteCoulomb_succ_y, hermiteCoulomb_succ_z, Nat.sub_self, Nat.zero_sub, hermiteCoulomb_zero, GG, hk_eq hs]
  rw [norm_sub_rev, EuclideanSpace.norm_sq_eq]; simp only [Fin.sum_univ_three, norm_eq_abs, sq_abs, neg_mul s⁻¹]
  rw [← sub_eq_of_eq_add' (boys_succ 1 _)]; norm_num; field_simp; ring
end
end
end

-- Module FO
section
noncomputable section
open MeasureTheory QM Real Finset Numerics
open scoped FourierTransform ComplexConjugate RealInnerProductSpace Topology
set_option maxHeartbeats 400000
def heat (s : ℝ) (f : Fn) : Fn := fun x => ip (GG s x) f
def HH (s : ℝ) (f g : Fn) : ℝ := ip f (heat s g)
theorem HH_eq (s) : HH s = iact (GG s 0) := by
  ext f g; simp only [HH, ip, heat, iact, ← integral_const_mul, GG, sub_zero]; congr! 4 with x y; rw [norm_sub_rev]; /-> f g : Space → ℝ;  x x✝ : Space  ⊢ f x * (hk s (‖x - x✝‖ ^ 2) * g x✝) = f x * g x✝ * hk s (‖x - x✝‖ ^ 2) -/ ring
theorem HHB {s} (hs : 0 < s) : Bil Rapid (HH s) := by
  rw [HH_eq]; /-> ⊢ Bil Rapid (iact (GG s 0)) -/ exact iactB (GG_r hs).weight fun x y => by simp [GG, norm_sub_rev x y]
def KK (δ : ℝ) (n : ℕ) (c s : ℕ → ℝ) (f g : Fn) : ℝ := δ * ip f g + ∑ i ∈ range n, c i * HH (s i) f g
theorem KKB {δ n c s} (hs : ∀ i < n, 0 < s i) : Bil Rapid (KK δ n c s) := ⟨fun hf hg => by
  --> ⊢ KK δ n c s f✝ g✝ = KK δ n c s g✝ f✝
  unfold KK; rw [ip_comm]; congr 1; exact sc fun i hi => by rw [(HHB (hs i hi)).symm hf hg], fun I J a b f g hf hg => by
  --> ⊢ (KK δ n c s (fun x => ∑ i ∈ I, a i * f i x) fun x => ∑ j ∈ J, b j * g j x) = ∑ i ∈ I, ∑ j ∈ J, a i * KK δ n c s (f i) (g j) * b j
  unfold KK
  --> ⊢ ((δ * ip (fun x => ∑ i ∈ I, a i * f i x) fun x => ∑ j ∈ J, b j * g j x) + ∑ i ∈ range n, c i * HH (s i) (fun x => ∑ i ∈ I, a i * f i x) fun x => ∑ j ∈ J, b j * g j x) = ∑ i ∈ I, ∑ j ∈ J, a i * (δ * ip (f i) (g j) + ∑ i_1 ∈ range n, c i_1 * HH (s i_1) (f i) (g j)) * b j
  rw [ipB.ss I J a b f g hf hg, sc fun i hi => by rw [(HHB (hs i hi)).ss I J a b f g hf hg]]
  --> ⊢ δ * ∑ i ∈ I, ∑ j ∈ J, a i * ip (f i) (g j) * b j + ∑ i ∈ range n, c i * ∑ i_1 ∈ I, ∑ j ∈ J, a i_1 * HH (s i) (f i_1) (g j) * b j = …
  simp only [mul_add, add_mul, sum_add_distrib, mul_sum, sum_mul]
  --> ⊢ ∑ x ∈ I, ∑ i ∈ J, δ * (a x * ip (f x) (g i) * b i) + ∑ x ∈ range n, ∑ x_1 ∈ I, ∑ i ∈ J, c x * (a x_1 * HH (s x) (f x_1) (g i) * b i) = ∑ x ∈ I, ∑ x_1 ∈ J, a x * (δ * ip (f x) (g x_1)) * b x_1 + ∑ x ∈ I, ∑ x_1 ∈ J, ∑ i ∈ range n, a x * (c i * HH (s i) (f x) (g x_1)) * b x_1
  congr 1
  --> ⊢ ∑ x ∈ I, ∑ i ∈ J, δ * (a x * ip (f x) (g i) * b i) = ∑ x ∈ I, ∑ x_1 ∈ J, a x * (δ * ip (f x) (g x_1)) * b x_1
  · congr! 2; /-> a✝¹ : x✝¹ ∈ I;  a✝ : x✝ ∈ J  ⊢ δ * (a x✝¹ * ip (f x✝¹) (g x✝) * b x✝) = a x✝¹ * (δ * ip (f x✝¹) (g x✝)) * b x✝ -/ ring
  --> ⊢ ∑ x ∈ range n, ∑ x_1 ∈ I, ∑ i ∈ J, c x * (a x_1 * HH (s x) (f x_1) (g i) * b i) = ∑ x ∈ I, ∑ x_1 ∈ J, ∑ i ∈ range n, a x * (c i * HH (s i) (f x) (g x_1)) * b x_1
  · rw [sum_comm]; congr! 1; rw [sum_comm]; congr! 2; /-> a✝² : x✝² ∈ I;  a✝¹ : x✝¹ ∈ J;  a✝ : x✝ ∈ range n  ⊢ c x✝ * (a x✝² * HH (s x✝) (f x✝²) (g x✝¹) * b x✝¹) = a x✝² * (c x✝ * HH (s x✝) (f x✝²) (g x✝¹)) * b x✝¹ -/ ring⟩
def ph (x ξ : Space) : ℂ := Complex.exp (↑(-2*π*⟪x, ξ⟫) * Complex.I)
theorem ph_norm (x ξ) : ‖ph x ξ‖ = 1 := Complex.norm_exp_ofReal_mul_I _
theorem ph_comm (x ξ) : ph x ξ = ph ξ x := by rw [ph, real_inner_comm, ph]
theorem ph_add (x y ξ) : ph (x+y) ξ = ph x ξ * ph y ξ := by simp only [ph, ← Complex.exp_add, inner_add_left]; congr 1; push_cast; ring
theorem ph_conj (x ξ) : conj (ph x ξ) = ph (-x) ξ := by simp only [ph, ← Complex.exp_conj, map_mul, Complex.conj_ofReal]; simp
def FT (f : Fn) (ξ : Space) : ℂ := ∫ x, ph x ξ * f x
theorem F_eq (f : Space → ℂ) (ξ) : 𝓕 f ξ = ∫ x, ph x ξ * f x := Real.fourier_eq' f ξ
theorem ph_int {f : Space → ℂ} (h : Integrable f) (ξ) : Integrable fun x => ph x ξ * f x :=
  h.bdd_mul (c := 1) (Continuous.aestronglyMeasurable (by unfold ph; fun_prop)) (.of_forall fun _ => (ph_norm _ _).le)
theorem FT_cont {f} (h : Rapid f) : Continuous (FT f) :=
  continuous_of_dominated (bound := fun x => ‖f x‖) (fun ξ => (ph_int h.integrable.ofReal ξ).1) (fun _ => .of_forall fun _ => by simp [ph_norm]) h.integrable.norm (.of_forall fun _ => by unfold ph; /-> ⊢ Continuous fun x => Complex.exp (↑(-2 * π * ⟪x✝, x⟫) * Complex.I) * ↑(f x✝) -/ fun_prop)
theorem FT_le (f ξ) : ‖FT f ξ‖ ≤ ∫ x, ‖f x‖ := (norm_integral_le_integral_norm _).trans (by simp [ph_norm])
theorem FT_mul {f} (h : Rapid f) {w : Space → ℂ} (hw : Integrable w) : Integrable fun ξ => FT f ξ * w ξ :=
  hw.bdd_mul (FT_cont h).aestronglyMeasurable (.of_forall (FT_le f))
theorem FT_flip {f} (h : Rapid f) {w : Space → ℂ} (hw : Integrable w) : ∫ ξ, FT f ξ * w ξ = ∫ x, f x * ∫ ξ, ph x ξ * w ξ := by
  simp only [FT, ← integral_mul_const, ← integral_const_mul]
  --> ⊢ ∫ (ξ : Space) (a : Space), ph a ξ * ↑(f a) * w ξ = ∫ (x : Space) (a : Space), ↑(f x) * (ph x a * w a)
  rw [integral_integral_swap]
  --> ⊢ ∫ (y : Space) (x : Space), ph y x * ↑(f y) * w x = ∫ (x : Space) (a : Space), ↑(f x) * (ph x a * w a)
  · congr! 4; /-> x✝¹ x✝ : Space  ⊢ ph x✝¹ x✝ * ↑(f x✝¹) * w x✝ = ↑(f x✝¹) * (ph x✝¹ x✝ * w x✝) -/ ring
  --> ⊢ Integrable (Function.uncurry fun ξ a => ph a ξ * ↑(f a) * w ξ) (volume.prod volume)
  · refine ((hw.mul_prod (h.integrable.ofReal (𝕜 := ℂ))).bdd_mul (f := fun p => ph p.2 p.1) (c := 1) (Continuous.aestronglyMeasurable (by unfold ph; fun_prop)) (.of_forall fun _ => (ph_norm _ _).le)).congr (.of_forall fun p => ?_)
    --> p : Space × Space
    --> ⊢ (fun x => ph x.2 x.1 * (w x.1 * ↑(f x.2))) p = Function.uncurry (fun ξ a => ph a ξ * ↑(f a) * w ξ) p
    simp [Function.uncurry]; /-> ⊢ ph p.2 p.1 * (w p.1 * ↑(f p.2)) = ph p.2 p.1 * ↑(f p.2) * w p.1 -/ ring
theorem conj_int {w : Space → ℂ} (hw : Integrable w) : Integrable fun x => conj (w x) := Complex.conjCLE.toContinuousLinearMap.integrable_comp hw
theorem pars {f u} (hf : Rapid f) (hu : Integrable u) (hc : Continuous u) (hi : Integrable (FT u)) :
    ip f u = ∫ ξ, (FT f ξ * conj (FT u ξ)).re := by
  have e : 𝓕 (fun x => (u x : ℂ)) = FT u := funext (F_eq _)
  have inv (x) : ∫ ξ, ph x ξ * conj (FT u ξ) = u x := by
    have := MeasureTheory.Integrable.fourierInv_fourier_eq (f := fun x => (u x : ℂ)) hu.ofReal (e ▸ hi) (v := x) (by fun_prop)
    --> this : 𝓕⁻ (𝓕 fun x => ↑(u x)) x = ↑(u x)
    rw [e, Real.fourierInv_eq_fourier_neg, F_eq] at this
    --> this : ∫ (x_1 : Space), ph x_1 (-x) * FT u x_1 = ↑(u x)
    rw [← Complex.conj_ofReal, ← this, ← integral_conj]; congr 1; ext1 ξ; /-> ξ : Space  ⊢ ph x ξ * (starRingEnd ℂ) (FT u ξ) = (starRingEnd ℂ) (ph ξ (-x) * FT u ξ) -/ rw [map_mul, ph_comm ξ, ph_conj, neg_neg]
  refine Eq.trans ?_ (integral_re (FT_mul hf (conj_int hi))).symm
  --> ⊢ ip f u = RCLike.re (∫ (x : Space), FT f x * (starRingEnd ℂ) (FT u x))
  rw [FT_flip hf (conj_int hi)]; simp only [inv, ← Complex.ofReal_mul, integral_complex_ofReal]; /-> ⊢ ip f u = RCLike.re ↑(∫ (x : Space), f x * u x) -/ rfl
def P2 (ξ : Space) : ℝ := 4*π^2*‖ξ‖^2
theorem P2_nn (ξ) : 0 ≤ P2 ξ := by unfold P2; positivity
def gam (s : ℝ) (ξ : Space) : ℝ := exp (-s * P2 ξ / 4)
theorem FT_shift (f : Fn) (y ξ) : FT (fun x => f (x - y)) ξ = ph y ξ * FT f ξ := by
  rw [FT, ← integral_add_right_eq_self _ y, FT, ← integral_const_mul]; congr! 2; simp [ph_add]; /-> ⊢ ph x✝ ξ * ph y ξ * ↑(f x✝) = ph y ξ * (ph x✝ ξ * ↑(f x✝)) -/ ring
theorem FT_GG {s} (hs : 0 < s) (ξ) : FT (GG s 0) ξ = gam s ξ := by
  have := fourier_gaussian_innerProductSpace (b := (s⁻¹ : ℝ)) (by rw [Complex.ofReal_re]; positivity) ξ
  --> this : 𝓕 (fun v => Complex.exp (-↑s⁻¹ * ↑‖v‖ ^ 2)) ξ = (↑π / ↑s⁻¹) ^ (↑(Module.finrank ℝ Space) / 2) * Complex.exp (-↑π ^ 2 * ↑‖ξ‖ ^ 2 / ↑s⁻¹)
  rw [F_eq] at this
  --> this : ∫ (x : Space), ph x ξ * Complex.exp (-↑s⁻¹ * ↑‖x‖ ^ 2) = …
  have e : ((π : ℂ) / (s⁻¹ : ℝ)) ^ ((Module.finrank ℝ Space : ℂ) / 2) = (√(π*s)^3 : ℝ) := by
    rw [sqrt_eq_rpow, ← rpow_natCast, ← rpow_mul (by positivity), Complex.ofReal_cpow (by positivity)]; simp; /-> ⊢ (↑π * ↑s) ^ (3 / 2) = (↑π * ↑s) ^ (2⁻¹ * 3) -/ norm_num
  rw [e] at this
  --> this : … = ↑(√(π * s) ^ 3) * …
  simp only [FT, GG, hk_eq hs, sub_zero, gam, P2]; push_cast at this ⊢
  --> this : ∫ (x : Space), ph x ξ * Complex.exp (-(↑s)⁻¹ * ↑‖x‖ ^ 2) = ↑√(π * s) ^ 3 * Complex.exp (-↑π ^ 2 * ↑‖ξ‖ ^ 2 / (↑s)⁻¹)
  --> ⊢ ∫ (x : Space), ph x ξ * ((↑√(π * s) ^ 3)⁻¹ * Complex.exp (-(↑s)⁻¹ * ↑‖x‖ ^ 2)) = Complex.exp (-↑s * (4 * ↑π ^ 2 * ↑‖ξ‖ ^ 2) / 4)
  simp only [mul_left_comm (ph _ _), integral_const_mul]; rw [this, inv_mul_cancel_left₀ (by norm_cast; /-> ⊢ ¬√(π * s) ^ 3 = 0 -/ positivity)]
  --> ⊢ Complex.exp (-↑π ^ 2 * ↑‖ξ‖ ^ 2 / (↑s)⁻¹) = Complex.exp (-↑s * (4 * ↑π ^ 2 * ↑‖ξ‖ ^ 2) / 4)
  congr 1; rw [div_inv_eq_mul]; /-> ⊢ -↑π ^ 2 * ↑‖ξ‖ ^ 2 * ↑s = -↑s * (4 * ↑π ^ 2 * ↑‖ξ‖ ^ 2) / 4 -/ ring
theorem heat_int {s f} (hs : 0 < s) (hf : Integrable f) : Integrable (fun p : Space × Space => f p.2 * GG s 0 (p.1 - p.2)) (volume.prod volume) :=
  hf.convolution_integrand (ContinuousLinearMap.mul ℝ ℝ) (GG_r hs).integrable
theorem heat_eq (s f) : heat s f = fun x => ∫ y, f y * GG s 0 (x - y) := by
  ext x; /-> x : Space  ⊢ heat s f x = ∫ (y : Space), f y * GG s 0 (x - y) -/ simp [heat, ip, GG, mul_comm, norm_sub_rev x]
theorem FT_heat {s f} (hs : 0 < s) (hf : Rapid f) (ξ) : FT (heat s f) ξ = FT f ξ * gam s ξ := by
  rw [FT, FT]; simp only [heat_eq, ← integral_complex_ofReal, ← integral_const_mul, ← integral_mul_const]
  --> ⊢ ∫ (x : Space) (a : Space), ph x ξ * ↑(f a * GG s 0 (x - a)) = ∫ (a : Space), ph a ξ * ↑(f a) * ↑(gam s ξ)
  rw [integral_integral_swap]
  --> ⊢ ∫ (y : Space) (x : Space), ph x ξ * ↑(f y * GG s 0 (x - y)) = ∫ (a : Space), ph a ξ * ↑(f a) * ↑(gam s ξ)
  · congr! 2 with y
    --> ⊢ ∫ (x : Space), ph x ξ * ↑(f x✝ * GG s 0 (x - x✝)) = ph x✝ ξ * ↑(f x✝) * ↑(gam s ξ)
    rw [mul_right_comm, ← FT_GG hs, ← FT_shift, FT, ← integral_mul_const]; congr! 2; push_cast; /-> ⊢ ph x✝ ξ * (↑(f x✝¹) * ↑(GG s 0 (x✝ - x✝¹))) = ph x✝ ξ * ↑(GG s 0 (x✝ - x✝¹)) * ↑(f x✝¹) -/ ring
  --> ⊢ Integrable (Function.uncurry fun x a => ph x ξ * ↑(f a * GG s 0 (x - a))) (volume.prod volume)
  · have := ((heat_int hs hf.integrable).ofReal (𝕜 := ℂ)).bdd_mul (f := fun p : Space × Space => ph p.1 ξ) (c := 1) (Continuous.aestronglyMeasurable (by unfold ph; fun_prop)) (.of_forall fun _ => (ph_norm _ _).le)
    --> this : Integrable (fun x => ph x.1 ξ * ↑(f x.2 * GG s 0 (x.1 - x.2))) (volume.prod volume)
    exact this
theorem gam_int {s} (hs : 0 < s) : Integrable (gam s) := by
  have : gam s = fun ξ => exp (-(s*π^2) * ‖ξ‖^2) := by ext; simp only [gam, P2]; /-> x✝ : Space  ⊢ rexp (-s * (4 * π ^ 2 * ‖x✝‖ ^ 2) / 4) = rexp (-(s * π ^ 2) * ‖x✝‖ ^ 2) -/ ring_nf
  rw [this]; apply Trial.integrable; /-> ⊢ Trial fun ξ => rexp (-(s * π ^ 2) * ‖ξ‖ ^ 2) -/ fun_prop (disch := positivity)
theorem HH_F {s f} (hs : 0 < s) (hf : Rapid f) : Integrable (fun ξ => gam s ξ * ‖FT f ξ‖^2) ∧ HH s f f = ∫ ξ, gam s ξ * ‖FT f ξ‖^2 := by
  have i : Integrable (FT (heat s f)) := by rw [funext (FT_heat hs hf)]; /-> ⊢ Integrable (fun x => FT f x * ↑(gam s x)) volume -/ exact FT_mul hf (gam_int hs).ofReal
  have e (ξ) : gam s ξ * ‖FT f ξ‖^2 = (FT f ξ * conj (FT (heat s f) ξ)).re := by
    rw [FT_heat hs hf, Complex.sq_norm, Complex.normSq_apply]; simp; /-> ⊢ gam s ξ * ((FT f ξ).re * (FT f ξ).re + (FT f ξ).im * (FT f ξ).im) = (FT f ξ).re * ((FT f ξ).re * gam s ξ) + (FT f ξ).im * ((FT f ξ).im * gam s ξ) -/ ring
  simp only [e]
  --> ⊢ Integrable (fun ξ => (FT f ξ * (starRingEnd ℂ) (FT (heat s f) ξ)).re) volume ∧ HH s f f = ∫ (ξ : Space), (FT f ξ * (starRingEnd ℂ) (FT (heat s f) ξ)).re
  refine ⟨(FT_mul hf (conj_int i)).re, pars hf ?_ ?_ i⟩ <;> rw [heat_eq]
  --> ⊢ Integrable (fun x => ∫ (y : Space), f y * GG s 0 (x - y)) volume
  · exact (heat_int hs hf.integrable).integral_prod_left
  --> ⊢ Continuous fun x => ∫ (y : Space), f y * GG s 0 (x - y)
  · refine BddAbove.continuous_convolution_right_of_integrable (ContinuousLinearMap.mul ℝ ℝ) (g := GG s 0) ⟨hk s 0, ?_⟩ hf.integrable (by unfold GG hk; /-> ⊢ Continuous fun x => have w := π * s; rexp (-‖x - 0‖ ^ 2 / s) / (w * √w) -/ fun_prop)
    --> ⊢ hk s 0 ∈ upperBounds (Set.range fun x => ‖GG s 0 x‖)
    rintro _ ⟨x, rfl⟩; /-> x : Space  ⊢ (fun x => ‖GG s 0 x‖) x ≤ hk s 0 -/ exact (abs_of_pos (hk_pos hs _)).le.trans (hk_anti hs (by positivity))
theorem HH_le {s f} (hs : 0 < s) (hf : Rapid f) : HH s f f ≤ ip f f := by
  have i := heat_int (f := fun x => f x * f x) hs (by fun_prop)
  --> i : Integrable (fun p => f p.2 * f p.2 * GG s 0 (p.1 - p.2)) (volume.prod volume)
  have e : ∫ p : Space × Space, f p.2 * f p.2 * GG s 0 (p.1 - p.2) ∂(volume.prod volume) = ip f f := by
    rw [integral_prod_symm _ i]; /-> ⊢ ∫ (y : Space) (x : Space), f (x, y).2 * f (x, y).2 * GG s 0 ((x, y).1 - (x, y).2) = ip f f -/ simp only [integral_const_mul, integral_sub_right_eq_self (GG s 0), GG_int hs, mul_one, ip]
  have j : Integrable _ (volume.prod volume) := iact_int (GG_r (A := 0) hs).weight hf hf
  --> j : Integrable (fun p => f p.1 * f p.2 * GG s 0 (p.1 - p.2)) (volume.prod volume)
  have := integral_mono (j.const_mul 2) (i.add i.swap) fun p => by
    --> p : Space × Space
    --> ⊢ 2 * (f p.1 * f p.2 * GG s 0 (p.1 - p.2)) ≤ ((fun p => f p.2 * f p.2 * GG s 0 (p.1 - p.2)) + (fun p => f p.2 * f p.2 * GG s 0 (p.1 - p.2)) ∘ Prod.swap) p
    simp [GG, norm_sub_rev p.2]; /-> ⊢ 2 * (f p.1 * f p.2 * hk s (‖p.1 - p.2‖ ^ 2)) ≤ f p.2 * f p.2 * hk s (‖p.1 - p.2‖ ^ 2) + f p.1 * f p.1 * hk s (‖p.1 - p.2‖ ^ 2) -/ nlinarith [mul_nonneg (sq_nonneg (f p.1 - f p.2)) (hk_pos hs (‖p.1-p.2‖^2)).le]
  --> this : ∫ (x : Space × Space), 2 * (f x.1 * f x.2 * GG s 0 (x.1 - x.2)) ∂volume.prod volume ≤ ∫ (x : Space × Space), ((fun p => f p.2 * f p.2 * GG s 0 (p.1 - p.2)) + (fun p => f p.2 * f p.2 * GG s 0 (p.1 - p.2)) ∘ Prod.swap) x ∂volume.prod volume
  rw [integral_add' i i.swap, integral_const_mul, integral_prod _ j] at this
  --> this : 2 * ∫ (x : Space) (y : Space), f (x, y).1 * f (x, y).2 * GG s 0 ((x, y).1 - (x, y).2) ≤ ∫ (a : Space × Space), f a.2 * f a.2 * GG s 0 (a.1 - a.2) ∂volume.prod volume + ∫ (a : Space × Space), (… ∘ Prod.swap) a ∂volume.prod volume
  have e' := (integral_prod_swap _).trans e
  --> e' : ∫ (z : Space × Space), f z.swap.2 * f z.swap.2 * GG s 0 (z.swap.1 - z.swap.2) ∂volume.prod volume = ip f f
  simp only [Function.comp] at this
  --> this : 2 * ∫ (x : Space) (y : Space), f x * f y * GG s 0 (x - y) ≤ … + ∫ (a : Space × Space), f a.swap.2 * f a.swap.2 * GG s 0 (a.swap.1 - a.swap.2) ∂volume.prod volume
  rw [HH_eq, iact]; /-> ⊢ ∫ (x : Space) (y : Space), f x * f y * GG s 0 (x - y) ≤ ip f f -/ linarith
theorem test_F {u : Fn} (hu : Test u) : Integrable (FT u) ∧ ∀ k ξ, ‖FT (pd (unit k) u) ξ‖^2 = 4*π^2 * ξ k^2 * ‖FT u ξ‖^2 := by
  let U : SchwartzMap Space ℂ := (hu.compact.comp_left Complex.ofReal_zero).toSchwartzMap (Complex.ofRealCLM.contDiff.comp hu.smooth)
  have e : ⇑(𝓕 U : SchwartzMap Space ℂ) = FT u := funext (F_eq U)
  refine ⟨by rw [← e]; exact (𝓕 U : SchwartzMap Space ℂ).integrable, fun k ξ => ?_⟩
  --> k : Fin 3;  ξ : Space
  have := congr($(SchwartzMap.fourier_lineDerivOp_eq U (unit k)) ξ)
  --> this : (𝓕 (LineDeriv.lineDerivOp (unit k) U)) ξ = ((2 * ↑π * Complex.I) • (SchwartzMap.smulLeftCLM ℂ fun x => ⟪x, unit k⟫) (𝓕 U)) ξ
  have t : (inner ℝ · (unit k)).HasTemperateGrowth := ((innerSL ℝ).flip (unit k)).hasTemperateGrowth
  have d (x) : fderiv ℝ U x (unit k) = pd (unit k) u x :=
    congr($((Complex.ofRealCLM.hasFDerivAt.comp x (hu.smooth.differentiable (by simp) x).hasFDerivAt).fderiv) (unit k))
  rw [SchwartzMap.fourier_coe, F_eq] at this
  --> this : ∫ (x : Space), ph x ξ * (LineDeriv.lineDerivOp (unit k) U) x = …
  simp only [SchwartzMap.lineDerivOp_apply_eq_fderiv, d] at this
  --> this : ∫ (x : Space), ph x ξ * ↑(pd (unit k) u x) = …
  rw [FT, this, SchwartzMap.smul_apply, SchwartzMap.smulLeftCLM_apply_apply t, e]
  --> ⊢ ‖(2 * ↑π * Complex.I) • ⟪ξ, unit k⟫ • FT u ξ‖ ^ 2 = 4 * π ^ 2 * ξ.ofLp k ^ 2 * ‖FT u ξ‖ ^ 2
  simp [mul_pow, QM.unit, EuclideanSpace.inner_single_right]; /-> ⊢ 2 ^ 2 * π ^ 2 * (ξ.ofLp k ^ 2 * ‖FT u ξ‖ ^ 2) = 4 * π ^ 2 * ξ.ofLp k ^ 2 * ‖FT u ξ‖ ^ 2 -/ ring
theorem test_P {u : Fn} (hu : Test u) : Integrable (fun ξ => ‖FT u ξ‖^2) ∧ ∫ ξ, ‖FT u ξ‖^2 = ip u u := by
  have e (z : ℂ) : ‖z‖^2 = (z * conj z).re := by rw [Complex.sq_norm, Complex.normSq_apply]; /-> ⊢ z.re * z.re + z.im * z.im = (z * (starRingEnd ℂ) z).re -/ simp
  simp only [e]
  --> ⊢ Integrable (fun ξ => (FT u ξ * (starRingEnd ℂ) (FT u ξ)).re) volume ∧ ∫ (ξ : Space), (FT u ξ * (starRingEnd ℂ) (FT u ξ)).re = ip u u
  exact ⟨(FT_mul hu.rapid (conj_int (test_F hu).1)).re, (pars hu.rapid hu.integrable hu.smooth.continuous (test_F hu).1).symm⟩
def HI (F : Fn) (v : ℝ) : Prop := Integrable F ∧ ∫ x, F x = v
theorem HI.add {F G a b} (h : HI F a) (g : HI G b) : HI (fun x => F x + G x) (a+b) := ⟨h.1.add g.1, by rw [integral_add h.1 g.1, h.2, g.2]⟩
theorem HI.sub {F G a b} (h : HI F a) (g : HI G b) : HI (fun x => F x - G x) (a-b) := ⟨h.1.sub g.1, by rw [integral_sub h.1 g.1, h.2, g.2]⟩
theorem HI.mul {F a} (h : HI F a) (c : ℝ) : HI (fun x => c * F x) (c*a) := ⟨h.1.const_mul c, by rw [integral_const_mul, h.2]⟩
theorem HI.sum {ι} (I : Finset ι) {F : ι → Fn} {a : ι → ℝ} (h : ∀ i ∈ I, HI (F i) (a i)) : HI (fun x => ∑ i ∈ I, F i x) (∑ i ∈ I, a i) :=
  ⟨integrable_finsetSum _ fun i hi => (h i hi).1, by rw [integral_finsetSum _ fun i hi => (h i hi).1]; exact sum_congr rfl fun i hi => (h i hi).2⟩
theorem dualF {e f u : Fn} {δ κ n} {c s : ℕ → ℝ} (he : Rapid e) (hf : Rapid f) (hu : Test u) (hδ : 0 ≤ δ) (hs : ∀ i < n, 0 < s i)
    (h : ∀ ξ, ∀ z : ℝ, 0 ≤ z → 2*(‖FT e ξ‖*z) ≤ (P2 ξ + κ)*z^2 + (δ + ∑ i ∈ range n, c i * gam (s i) ξ) * ‖FT f ξ‖^2) :
    2 * ip e u ≤ kin u u + κ * ip u u + KK δ n c s f f := by
  have a : HI (fun ξ => (FT e ξ * conj (FT u ξ)).re) (ip e u) := ⟨(FT_mul he (conj_int (test_F hu).1)).re, (pars he hu.integrable hu.smooth.continuous (test_F hu).1).symm⟩
  have b : HI (fun ξ => P2 ξ * ‖FT u ξ‖^2) (kin u u) := by
    convert HI.sum univ fun (k : Fin 3) _ => test_P (u := pd (unit k) u) (by fun_prop) using 1
    --> ⊢ (fun ξ => P2 ξ * ‖FT u ξ‖ ^ 2) = fun x => ∑ i, ‖FT (pd (unit i) u) x‖ ^ 2
    · ext ξ; /-> ξ : Space  ⊢ P2 ξ * ‖FT u ξ‖ ^ 2 = ∑ i, ‖FT (pd (unit i) u) ξ‖ ^ 2 -/ simp [(test_F hu).2, P2, EuclideanSpace.norm_sq_eq ξ, mul_sum, sum_mul]
    --> ⊢ kin u u = ∑ i, ip (pd (unit i) u) (pd (unit i) u)
    · simp only [kin_eq, gradSq, ip, sq]; /-> ⊢ ∫ (x : Space), ∑ x_1, pd (unit x_1) u x * pd (unit x_1) u x = ∑ i, ∫ (x : Space), pd (unit i) u x * pd (unit i) u x -/ exact integral_finsetSum _ fun _ _ => by fun_prop
  have d := HI.sum (range n) fun i hi => HI.mul ⟨(HH_F (hs i (mem_range.1 hi)) hf).1, (HH_F (hs i (mem_range.1 hi)) hf).2.symm⟩ (c i)
  --> d : HI (fun x => ∑ i ∈ range n, c i * (gam (s i) x * ‖FT f x‖ ^ 2)) (∑ i ∈ range n, c i * HH (s i) f f)
  have key {F v} (H : HI F v) (l : ∀ ξ, F ξ ≤ δ * ‖FT f ξ‖^2) : v ≤ δ * ip f f := by
    have g1 {t : ℝ} (ht : 0 < t) (ξ) : ‖gam t ξ‖ ≤ 1 := by
      rw [gam, norm_eq_abs, abs_exp, exp_le_one_iff]; /-> ⊢ -t * P2 ξ / 4 ≤ 0 -/ nlinarith [P2_nn ξ]
    have i {t : ℝ} (ht : 0 < t) : Integrable fun ξ => gam t ξ * F ξ := H.1.bdd_mul (gam_int ht).1 (.of_forall (g1 ht))
    have T : Filter.Tendsto (fun t => ∫ ξ, gam t ξ * F ξ) (𝓝[>] 0) (𝓝 (∫ ξ, F ξ)) := by
      refine tendsto_integral_filter_of_dominated_convergence _ (eventually_nhdsWithin_of_forall fun t ht => (i ht).1)
        (eventually_nhdsWithin_of_forall fun t ht => .of_forall fun ξ => ?_) H.1.norm (.of_forall fun ξ => ?_)
      --> t : ℝ;  ht : t ∈ Set.Ioi 0;  ξ : Space  ⊢ ‖gam t ξ * F ξ‖ ≤ ‖F ξ‖
      · rw [norm_mul]; /-> ⊢ ‖gam t ξ‖ * ‖F ξ‖ ≤ ‖F ξ‖ -/ exact mul_le_of_le_one_left (norm_nonneg _) (g1 ht ξ)
      --> ξ : Space  ⊢ Filter.Tendsto (fun n => gam n ξ * F ξ) (𝓝[>] 0) (𝓝 (F ξ))
      · exact (Continuous.tendsto' (by unfold gam; fun_prop) 0 _ (by simp [gam])).mono_left nhdsWithin_le_nhds
    rw [H.2] at T
    --> T : Filter.Tendsto (fun t => ∫ (ξ : Space), gam t ξ * F ξ) (𝓝[>] 0) (𝓝 v)
    refine le_of_tendsto T (eventually_nhdsWithin_of_forall fun t ht => le_trans ?_ (mul_le_mul_of_nonneg_left (HH_le ht hf) hδ))
    --> t : ℝ;  ht : t ∈ Set.Ioi 0  ⊢ ∫ (ξ : Space), gam t ξ * F ξ ≤ δ * HH t f f
    rw [(HH_F ht hf).2, ← integral_const_mul]
    --> ⊢ ∫ (ξ : Space), gam t ξ * F ξ ≤ ∫ (a : Space), δ * (gam t a * ‖FT f a‖ ^ 2)
    exact integral_mono (i ht) ((HH_F ht hf).1.const_mul _) fun ξ => by have : 0 < gam t ξ := exp_pos _; dsimp only; /-> ξ : Space  ⊢ gam t ξ * F ξ ≤ δ * (gam t ξ * ‖FT f ξ‖ ^ 2) -/ nlinarith [l ξ]
  have := key ((((a.mul 2).sub b).sub (HI.mul (test_P hu) κ)).sub d) fun ξ => by
    --> ξ : Space
    --> ⊢ 2 * (FT e ξ * (starRingEnd ℂ) (FT u ξ)).re - P2 ξ * ‖FT u ξ‖ ^ 2 - κ * ‖FT u ξ‖ ^ 2 - ∑ i ∈ range n, c i * (gam (s i) ξ * ‖FT f ξ‖ ^ 2) ≤ δ * ‖FT f ξ‖ ^ 2
    have := h ξ _ (norm_nonneg (FT u ξ))
    --> this : 2 * (‖FT e ξ‖ * ‖FT u ξ‖) ≤ (P2 ξ + κ) * ‖FT u ξ‖ ^ 2 + (δ + ∑ i ∈ range n, c i * gam (s i) ξ) * ‖FT f ξ‖ ^ 2
    have r := Complex.re_le_norm (FT e ξ * conj (FT u ξ))
    --> r : (FT e ξ * (starRingEnd ℂ) (FT u ξ)).re ≤ ‖FT e ξ * (starRingEnd ℂ) (FT u ξ)‖
    rw [norm_mul, Complex.norm_conj] at r
    --> r : (FT e ξ * (starRingEnd ℂ) (FT u ξ)).re ≤ ‖FT e ξ‖ * ‖FT u ξ‖
    simp only [← mul_assoc, ← sum_mul]; /-> ⊢ … - (∑ i ∈ range n, c i * gam (s i) ξ) * ‖FT f ξ‖ ^ 2 ≤ δ * ‖FT f ξ‖ ^ 2 -/ linarith
  --> this : 2 * ip e u - kin u u - κ * ip u u - ∑ i ∈ range n, c i * HH (s i) f f ≤ δ * ip f f
  unfold KK; /-> ⊢ 2 * ip e u ≤ kin u u + κ * ip u u + (δ * ip f f + ∑ i ∈ range n, c i * HH (s i) f f) -/ linarith
theorem dualK {f u : Fn} {δ κ n} {c s : ℕ → ℝ} (hf : Rapid f) (hu : Trial u) (hκ : 0 < κ) (hδ : 0 ≤ δ) (hs : ∀ i < n, 0 < s i)
    (h : ∀ P, 0 ≤ P → 1 ≤ (P + κ) * (δ + ∑ i ∈ range n, c i * exp (-s i * P / 4))) :
    2 * ip f u ≤ kin u u + κ * ip u u + KK δ n c s f f := by
  obtain ⟨F, hF⟩ := hu.exists_approximates
  --> F : ℕ → Space → ℝ;  hF : Approximates F u
  refine le_of_tendsto_of_tendsto' ((hF.value.integral_mul hf.weight).const_mul 2)
    ((((hF.tendsto_form₁ hF (v := fun _ => 0) (by fun_prop)).const_mul 2).add ((hF.value.mul hF.value).integral.const_mul κ)).add_const _) fun m =>
    dualF hf hf (hF.test m) hδ hs fun ξ z _ => ?_
  --> m : ℕ;  ξ : Space;  z : ℝ;  x✝ : 0 ≤ z
  --> ⊢ 2 * (‖FT f ξ‖ * z) ≤ (P2 ξ + κ) * z ^ 2 + (δ + ∑ i ∈ range n, c i * gam (s i) ξ) * ‖FT f ξ‖ ^ 2
  refine le_of_mul_le_mul_left ?_ (show 0 < P2 ξ + κ by linarith [P2_nn ξ])
  --> ⊢ (P2 ξ + κ) * (2 * (‖FT f ξ‖ * z)) ≤ (P2 ξ + κ) * ((P2 ξ + κ) * z ^ 2 + …)
  unfold gam
  --> ⊢ (P2 ξ + κ) * (2 * (‖FT f ξ‖ * z)) ≤ (P2 ξ + κ) * ((P2 ξ + κ) * z ^ 2 + (δ + ∑ i ∈ range n, c i * rexp (-s i * P2 ξ / 4)) * ‖FT f ξ‖ ^ 2)
  nlinarith [mul_le_mul_of_nonneg_right (h _ (P2_nn ξ)) (sq_nonneg ‖FT f ξ‖), sq_nonneg ((P2 ξ + κ)*z - ‖FT f ξ‖)]
end
end

-- Module RD
section
noncomputable section
open MeasureTheory QM Real Finset Numerics
set_option maxHeartbeats 500000
def VN : Fn := fun r => (nuclei.map fun n => n.1 / ‖r - n.2‖).sum
theorem VN_w : Weight VN := by unfold VN; simp only [nuclei, List.map, List.sum_cons, List.sum_nil]; /-> ⊢ Weight fun r => 5 / ‖r - !₂[-6.515, -0.369, 0]‖ + (1 / ‖r - !₂[-3.622, -6e-3, 0]‖ + (4 / ‖r - !₂[4.838, -1.571, 0]‖ + (6 / ‖r - !₂[2.603, 0.665, 0]‖ + (4 / ‖r - !₂[-0.531, 0.381, 0]‖ + (1 / ‖r - !₂[3.353, 2.617, 0]‖ + 0))))) -/ fun_prop
def rho1 (n : ℕ) (g : ℕ → ℝ) (φ : ℕ → Fn) : Fn := lc n (fun i => g i^2) fun i x => φ i x * φ i x
def mul2 (n : ℕ) (g : ℕ → ℝ) (φ : ℕ → Fn) : ℝ := nuclearRepulsion nuclei + ∑ i ∈ range n, g i^2 * kin (φ i) (φ i) - 2 * ip VN (rho1 n g φ)
  + 2 * cou (rho1 n g φ) (rho1 n g φ) - ∑ i ∈ range n, ∑ j ∈ range n, g i * g j * cou (fun x => φ i x * φ j x) (fun x => φ i x * φ j x)
theorem muller_eq {n} {g : ℕ → ℝ} (φ : ℕ → Fn) (h : ∀ i < n, 0 ≤ g i) : muller nuclei (fun i : Fin n => g i^2) (fun i => φ i) = mul2 n g φ := by
  have a (f) : gradientEnergy f = kin f f / 2 := by rw [kin_eq, ← integral_div]; simp only [gradSq, sum_div]; /-> ⊢ gradientEnergy f = ∫ (a : Space), ∑ i, pd (unit i) f a ^ 2 / 2 -/ rfl
  have b (r) : ∑ i : Fin n, g i^2 * φ i r^2 = rho1 n g φ r := by simp [rho1, lc, sum_range, sq]
  have c (f) : selfRepulsion f = cou f f / 2 := rfl
  have d (f : Fn) : cou (fun x => 2 * f x) (fun x => 2 * f x) = 4 * cou f f := by simp only [cou, ← integral_const_mul]; congr! 4; /-> x✝¹ x✝ : Space  ⊢ 2 * f x✝¹ * (2 * f x✝) / ‖x✝¹ - x✝‖ = 4 * (f x✝¹ * f x✝ / ‖x✝¹ - x✝‖) -/ ring
  have e (i j : Fin n) : √(g i^2 * g j^2) = g i * g j := by rw [← mul_pow, sqrt_sq (mul_nonneg (h i i.2) (h j j.2))]
  simp only [muller, hartree, electrostatic, a, b, c, d, e, mul2, sum_range, ip, VN, mul_left_comm _ (2:ℝ), integral_const_mul, ← mul_div_assoc, ← sum_div, Pi.mul_def]
  ring
theorem ip_lc {V n c f} (hV : Weight V) (hf : ∀ i < n, Rapid (f i)) : ip V (lc n c f) = ∑ i ∈ range n, c i * ip V (f i) := by
  simp only [ip, lc, mul_sum, mul_left_comm (V _), ← integral_const_mul]
  --> ⊢ ∫ (x : Space), ∑ x_1 ∈ range n, c x_1 * (V x * f x_1 x) = ∑ i ∈ range n, ∫ (a : Space), c i * (V a * f i a)
  exact integral_finsetSum _ fun i hi => by have := hf i (mem_range.1 hi); /-> i : ℕ;  hi : i ∈ range n;  this : Rapid (f i)  ⊢ Integrable (fun x => c i * (V x * f i x)) volume -/ fun_prop
theorem reduce {n m : ℕ} {g : ℕ → ℝ} {φ ℓ Ω : ℕ → Fn} {U M : Fn} {θ : ℝ} (hg : ∀ i < n, 0 ≤ g i ∧ g i ≤ 1) (hφ : ∀ i, Test (φ i))
    (ho : ∀ i < n, ∀ j < n, ip (φ i) (φ j) = if i = j then 1 else 0) (hU : Weight U) (hM : Weight M) (hl : ∀ c, Rapid (ℓ c)) (hΩ : ∀ c < m, Weight (Ω c))
    (H : ∀ y u, Test u → 0 ≤ θ * kin u u - wp U u u - wp (pole y) u u + M y * ip u u + ∑ c ∈ range m, (ip (ℓ c) u^2 + (ip (ℓ c) u - ℓ c y)^2 + Ω c y * ℓ c y^2)) :
    0 ≤ θ * ∑ i ∈ range n, g i^2 * kin (φ i) (φ i) - ip U (rho1 n g φ) - ∑ i ∈ range n, ∑ j ∈ range n, g i * g j * cou (fun x => φ i x * φ j x) (fun x => φ i x * φ j x)
      + ip M (rho1 n g φ) + ∑ c ∈ range m, (ip (ℓ c) (ℓ c) + wp (Ω c) (ℓ c) (ℓ c)) := by
  let G (y) := lc n (fun i => g i * φ i y) φ
  have r : ∀ i < n, Rapid (φ i) := fun i _ => (hφ i).rapid
  have r2 : ∀ i < n, Rapid fun x => φ i x * φ i x := fun i _ => by have := hφ i; /-> i : ℕ;  x✝ : i < n;  this : Test (φ i)  ⊢ Rapid fun x => φ i x * φ i x -/ fun_prop
  have B {P Φ} (h : Bil P Φ) (p : ∀ i < n, P (φ i)) : HI (fun y => Φ (G y) (G y)) (∑ i ∈ range n, g i^2 * Φ (φ i) (φ i)) := by
    simp only [G, h.ll p p]
    --> ⊢ HI (fun y => ∑ i ∈ range n, ∑ j ∈ range n, g i * φ i y * Φ (φ i) (φ j) * (g j * φ j y)) …
    refine HI.sum _ fun i hi => ?_
    --> i : ℕ;  hi : i ∈ range n
    --> ⊢ HI (fun y => ∑ j ∈ range n, g i * φ i y * Φ (φ i) (φ j) * (g j * φ j y)) (g i ^ 2 * Φ (φ i) (φ i))
    convert HI.sum (range n) fun j hj => HI.mul (F := fun y => φ i y * φ j y) ⟨by have := hφ i; have := hφ j; fun_prop, ho i (mem_range.1 hi) j (mem_range.1 hj)⟩ (g i * g j * Φ (φ i) (φ j)) using 1
    --> ⊢ … = fun x => ∑ i_1 ∈ range n, g i * g i_1 * Φ (φ i) (φ i_1) * (φ i x * φ i_1 x)
    · ext y; /-> y : Space  ⊢ … = ∑ i_1 ∈ range n, g i * g i_1 * Φ (φ i) (φ i_1) * (φ i y * φ i_1 y) -/ exact sc fun _ _ => by ring
    --> ⊢ g i ^ 2 * Φ (φ i) (φ i) = ∑ i_1 ∈ range n, g i * g i_1 * Φ (φ i) (φ i_1) * if i = i_1 then 1 else 0
    · simp [mem_range.1 hi, sq]
  have C : HI (fun y => wp (pole y) (G y) (G y)) (∑ i ∈ range n, ∑ j ∈ range n, g i * g j * cou (fun x => φ i x * φ j x) (fun x => φ i x * φ j x)) := by
    simp only [G, (wpB (pole_w _)).ll r r]
    --> ⊢ HI (fun y => ∑ i ∈ range n, ∑ j ∈ range n, g i * φ i y * wp (pole y) (φ i) (φ j) * (g j * φ j y)) …
    refine HI.sum _ fun i _ => HI.sum _ fun j _ => ?_
    --> i : ℕ;  x✝¹ : i ∈ range n;  j : ℕ;  x✝ : j ∈ range n  ⊢ HI (fun y => …) (g i * g j * …)
    have q : Rapid fun x => φ i x * φ j x := by have := hφ i; have := hφ j; /-> this✝ : Test (φ i);  this : Test (φ j) -/ fun_prop
    have := Integrable.integral_prod_left (iact_int (K := fun x => 1/‖x‖) (by fun_prop) q q)
    --> this : Integrable (fun x => ∫ (y : Space), φ i (x, y).1 * φ j (x, y).1 * (φ i (x, y).2 * φ j (x, y).2) * (1 / ‖(x, y).1 - (x, y).2‖)) volume
    simp only [mul_one_div] at this
    --> this : Integrable (fun x => ∫ (y : Space), φ i x * φ j x * (φ i y * φ j y) / ‖x - y‖) volume
    convert HI.mul (a := cou (fun x => φ i x * φ j x) (fun x => φ i x * φ j x)) ⟨this, rfl⟩ (g i * g j) using 1
    --> ⊢ … = fun x => g i * g j * ∫ (y : Space), φ i x * φ j x * (φ i y * φ j y) / ‖x - y‖
    ext y; simp only [wp, pole, ← integral_const_mul, ← integral_mul_const, norm_sub_rev y]; congr 1; ext; /-> y x✝ : Space  ⊢ g i * φ i y * (1 / ‖x✝ - y‖ * (φ i x✝ * φ j x✝)) * (g j * φ j y) = g i * g j * (φ i y * φ j y * (φ i x✝ * φ j x✝) / ‖x✝ - y‖) -/ ring
  have N (c) : ip (lc n c φ) (lc n c φ) = ∑ i ∈ range n, c i^2 := by
    rw [ipB.q r ho]; /-> ⊢ quad n (fun i j => if i = j then 1 else 0) c = ∑ i ∈ range n, c i ^ 2 -/ exact sc fun i hi => by simp [hi, sq]
  have D : HI (fun y => M y * ip (G y) (G y)) (ip M (rho1 n g φ)) := by
    have this (y : Space) : ip (G y) (G y) = rho1 n g φ y := by rw [N]; /-> ⊢ ∑ i ∈ range n, (g i * φ i y) ^ 2 = rho1 n g φ y -/ exact sc fun _ _ => by ring
    simp only [this]; have : Rapid (rho1 n g φ) := lc_rapid r2; /-> ⊢ HI (fun y => M y * rho1 n g φ y) (ip M (rho1 n g φ)) -/ exact ⟨by fun_prop, rfl⟩
  let γ (c) := lc n (fun i => g i * ip (φ i) (ℓ c)) φ
  have E := HI.sum (range m) (F := fun c y => ip (ℓ c) (G y)^2 + (ip (ℓ c) (G y) - ℓ c y)^2 + Ω c y * ℓ c y^2)
    (a := fun c => 2 * ip (γ c) (γ c) - 2 * ip (γ c) (ℓ c) + (ip (ℓ c) (ℓ c) + wp (Ω c) (ℓ c) (ℓ c))) fun c hc => by
      --> c : ℕ;  hc : c ∈ range m
      --> ⊢ HI (fun y => ip (ℓ c) (G y) ^ 2 + (ip (ℓ c) (G y) - ℓ c y) ^ 2 + Ω c y * ℓ c y ^ 2) (2 * ip (γ c) (γ c) - 2 * ip (γ c) (ℓ c) + …)
      have a : Rapid (γ c) := lc_rapid r
      have b := hl c; have := hΩ c (mem_range.1 hc)
      --> b : Rapid (ℓ c);  this : Weight (Ω c)
      have I {f g : Fn} (hf : Rapid f) (hg : Rapid g) : HI (fun x => f x * g x) (ip f g) := ⟨by fun_prop, rfl⟩
      convert (((I a a).mul 2).sub ((I a b).mul 2)).add ((I b b).add (show HI (fun y => Ω c y * (ℓ c y * ℓ c y)) (wp (Ω c) (ℓ c) (ℓ c)) from ⟨by fun_prop, rfl⟩)) using 1
      --> ⊢ … = fun x => 2 * (γ c x * γ c x) - 2 * (γ c x * ℓ c x) + (ℓ c x * ℓ c x + Ω c x * (ℓ c x * ℓ c x))
      ext y; rw [show ip (ℓ c) (G y) = γ c y by rw [ip_comm, ipB.l r b]; exact sc fun _ _ => by ring]; /-> y : Space  ⊢ γ c y ^ 2 + (γ c y - ℓ c y) ^ 2 + Ω c y * ℓ c y ^ 2 = 2 * (γ c y * γ c y) - 2 * (γ c y * ℓ c y) + (ℓ c y * ℓ c y + Ω c y * (ℓ c y * ℓ c y)) -/ ring
  --> E : HI (fun x => ∑ i ∈ range m, (ip (ℓ i) (G x) ^ 2 + (ip (ℓ i) (G x) - ℓ i x) ^ 2 + Ω i x * ℓ i x ^ 2)) (∑ i ∈ range m, (2 * ip (γ i) (γ i) - 2 * ip (γ i) (ℓ i) + (ip (ℓ i) (ℓ i) + wp (Ω i) (ℓ i) (ℓ i))))
  have T := (((((B kinB fun i _ => (hφ i).trial).mul θ).sub (B (wpB hU) r)).sub C).add D).add E
  refine ((integral_nonneg fun y => H y (G y) (by unfold G lc; fun_prop)).trans T.2.le).trans (add_le_add (le_of_eq ?_) (sle fun c _ => ?_))
  --> ⊢ (… - ∑ i ∈ range n, g i ^ 2 * wp U (φ i) (φ i) - …) + ip M (rho1 n g φ) = (θ * ∑ i ∈ range n, g i ^ 2 * kin (φ i) (φ i) - ip U (rho1 n g φ) - ∑ i ∈ range n, ∑ j ∈ range n, g i * g j * cou (fun x => φ i x * φ j x) fun x => φ i x * φ j x) + ip M (rho1 n g φ)
  · congr 3; /-> ⊢ ∑ i ∈ range n, g i ^ 2 * wp U (φ i) (φ i) = ip U (rho1 n g φ) -/ exact (ip_lc hU r2).symm
  --> c : ℕ;  x✝ : c < m
  --> ⊢ 2 * ip (γ c) (γ c) - 2 * ip (γ c) (ℓ c) + … ≤ ip (ℓ c) (ℓ c) + wp (Ω c) (ℓ c) (ℓ c)
  · have : ip (γ c) (γ c) ≤ ip (γ c) (ℓ c) := by
      rw [N, ipB.l r (hl c)]; /-> ⊢ ∑ i ∈ range n, (g i * ip (φ i) (ℓ c)) ^ 2 ≤ ∑ i ∈ range n, g i * ip (φ i) (ℓ c) * ip (φ i) (ℓ c) -/ exact sle fun i hi => by nlinarith [mul_nonneg (mul_nonneg (hg i hi).1 (sub_nonneg.2 (hg i hi).2)) (sq_nonneg (ip (φ i) (ℓ c)))]
    linarith
theorem from_nat {b : ℝ} (H : ∀ n (g : ℕ → ℝ) (φ : ℕ → Fn), (∀ i < n, 0 ≤ g i ∧ g i ≤ 1) → (∀ i, Test (φ i)) →
    (∀ i < n, ∀ j < n, ip (φ i) (φ j) = if i = j then 1 else 0) → ∑ i ∈ range n, g i^2 = 21/2 → b ≤ mul2 n g φ)
    {n} {w : Fin n → ℝ} {φ} (h : IsDensityMatrix 21 w φ) : b ≤ muller nuclei w φ := by
  obtain ⟨⟨t, o⟩, w1, s⟩ := h
  --> t : ∀ (i : Fin n), ContDiff ℝ (↑⊤) (φ i) ∧ HasCompactSupport (φ i)
  --> o : ∀ (i j : Fin n), ∫ (r : Space), φ i r * φ j r = if i = j then 1 else 0
  --> w1 : ∀ (i : Fin n), 0 ≤ w i ∧ w i ≤ 1;  s : 2 * ∑ i, w i = ↑21
  have := H n (fun i => if h : i < n then √(w ⟨i, h⟩) else 0) (fun i => if h : i < n then φ ⟨i, h⟩ else fun _ => 0)
    (fun i hi => by simp [hi, (w1 _).2]) (fun i => by split; /-> i : ℕ;  h✝ : i < n  ⊢ Test (φ ⟨i, h✝⟩) -/ exacts [⟨(t _).1, (t _).2⟩, ⟨contDiff_const, HasCompactSupport.zero⟩])
    (fun i hi j hj => by simp [hi, hj, ip, o]) (by simp [sum_range, sq_sqrt (w1 _).1] at s ⊢; /-> s : 2 * ∑ i, w i = 21  ⊢ ∑ x, w x = 21 / 2 -/ linarith)
  --> this : b ≤ mul2 n (fun i => if h : i < n then √(w ⟨i, h⟩) else 0) fun i => if h : i < n then φ ⟨i, h⟩ else fun x => 0
  rw [← muller_eq _ fun i hi => by simp [hi]] at this
  --> this : b ≤ muller nuclei (fun i => (if h : ↑i < n then √(w ⟨↑i, h⟩) else 0) ^ 2) fun i => if h : ↑i < n then φ ⟨↑i, h⟩ else fun x => 0
  simpa [sq_sqrt (w1 _).1] using this
end
end

-- Module NU
section
noncomputable section
open MeasureTheory QM Real Finset Numerics
theorem nuclei_eq : nuclei = [0,1,2,3,4,5].map fun n => (nz n, vec (nx n)) := by simp [nuclei, nz, nx, vec]
theorem enuc_eq : nuclearRepulsion nuclei = enuc := by
  have e (i j) := (dd_vec (nx i) (nx j)).symm
  --> e : ∀ (i j : ℕ), dd (nx i 0 - nx j 0) (nx i 1 - nx j 1) (nx i 2 - nx j 2) = ‖vec (nx i) - vec (nx j)‖ ^ 2
  simp [nuclei_eq, nuclearRepulsion, enuc, e, sum_range_succ]; ring
theorem VN_eq (x) : VN x = ∑ n ∈ range 6, nz n * pole (vec (nx n)) x := by simp [VN, nuclei_eq, sum_range_succ, pole]; /-> ⊢ nz 0 / ‖x - vec (nx 0)‖ + (nz 1 / ‖x - vec (nx 1)‖ + (nz 2 / ‖x - vec (nx 2)‖ + (nz 3 / ‖x - vec (nx 3)‖ + (nz 4 / ‖x - vec (nx 4)‖ + nz 5 / ‖x - vec (nx 5)‖)))) = nz 0 * ‖x - vec (nx 0)‖⁻¹ + nz 1 * ‖x - vec (nx 1)‖⁻¹ + nz 2 * ‖x - vec (nx 2)‖⁻¹ + nz 3 * ‖x - vec (nx 3)‖⁻¹ + nz 4 * ‖x - vec (nx 4)‖⁻¹ + nz 5 * ‖x - vec (nx 5)‖⁻¹ -/ ring
theorem VN_ip {f} (h : Rapid f) : ip VN f = ∑ n ∈ range 6, nz n * ip (pole (vec (nx n))) f := by
  simp only [ip, VN_eq, sum_mul, mul_assoc, ← integral_const_mul]
  --> ⊢ ∫ (x : Space), ∑ x_1 ∈ range 6, nz x_1 * (pole (vec (nx x_1)) x * f x) = ∑ n ∈ range 6, ∫ (a : Space), nz n * (pole (vec (nx n)) a * f a)
  exact integral_finsetSum _ fun n _ => by have := pole_w (vec (nx n)); /-> n : ℕ;  x✝ : n ∈ range 6;  this : Weight (pole (vec (nx n)))  ⊢ Integrable (fun x => nz n * (pole (vec (nx n)) x * f x)) volume -/ fun_prop
end
end

-- Module OB
def OB.Facts : Prop :=
  (((0 : ℝ) < (Numerics.«kap»)) ∧ (((0 : ℝ) < (Numerics.«rho»)) ∧ ((∀ «a» : ℕ, «a» < (Numerics.«nb») → ((0 : ℝ) < (Numerics.«cs» «a»))) ∧ ((∀ «i» : ℕ, «i» < (Numerics.«nm») → ((0 : ℝ) < (Numerics.«ms» «i»))) ∧ (∀ «u» : ℕ, «u» < (Numerics.«nu») → ((Numerics.«ui» «u») < … (the rest restates the numerics in Lean)
section
noncomputable section
open MeasureTheory QM Real Finset Numerics
set_option maxHeartbeats 500000
def chi (a : ℕ) : Fn := GG (cs a) (vec (cx a))
def bchi (a : ℕ) : Fn := BG kap (cs a) (vec (cx a))
def mG (i : ℕ) : Fn := GG (ms i) (vec (mx i))
def UU : Fn := lc nu uq fun u => mG (ui u)
def Ker (e : ℕ) := KK (kd e) (kn e) (kc e) (ks e)
def Bq (u : Fn) := kin u u + kap * ip u u
def Perp (q : Fn) := Trial q ∧ ∀ a < nb, ip (bchi a) q = 0
theorem Bil.sm {P Φ} (h : Bil P Φ) {f} (hf : P f) (t : ℝ) : Φ (fun x => t * f x) (fun x => t * f x) = t^2 * Φ f f := by simpa using h.two hf hf t 0
theorem ip_two {f g h : Fn} (hf : Rapid f) (hg : Rapid g) (hh : Rapid h) (a b : ℝ) : ip f (fun x => a * g x + b * h x) = a * ip f g + b * ip f h := by
  simp only [ip, ← integral_const_mul]; rw [← integral_add (by fun_prop) (by fun_prop)]; congr 1; ext; /-> x✝ : Space  ⊢ f x✝ * (a * g x✝ + b * h x✝) = a * (f x✝ * g x✝) + b * (f x✝ * h x✝) -/ ring
theorem qdiag (n) (d x : ℕ → ℝ) : quad n (fun a b => if a = b then d a else 0) x = ∑ a ∈ range n, d a * x a^2 := sc fun a ha => by simp [ha]; ring
theorem qadd (n A B x) : quad n (fun a b => A a b + B a b) x = quad n A x + quad n B x := by simp only [quad, mul_add, add_mul, sum_add_distrib]
theorem qsub (n A B x) : quad n (fun a b => A a b - B a b) x = quad n A x - quad n B x := by simp only [quad, mul_sub, sub_mul, sum_sub_distrib]
theorem qmul (n A x) (t : ℝ) : quad n (fun a b => t * A a b) x = t * quad n A x := by simp only [quad, mul_sum]; congr! 2; ring
theorem qgram (n m) (V : ℕ → ℕ → ℝ) (w x : ℕ → ℝ) : quad n (fun a b => ∑ i ∈ range m, w i * (V i a * V i b)) x = ∑ i ∈ range m, w i * (∑ a ∈ range n, x a * V i a)^2 := by
  simp only [quad, sq, mul_sum, sum_mul]; symm; rw [sum_comm]; refine sc fun _ _ => ?_; rw [sum_comm]; /-> x✝ : x✝¹ < n  ⊢ ∑ y ∈ range n, ∑ x_1 ∈ range m, w x_1 * (x y * V x_1 y * (x x✝¹ * V x_1 x✝¹)) = ∑ x_1 ∈ range n, ∑ i ∈ range m, x x✝¹ * (w i * (V i x✝¹ * V i x_1)) * x x_1 -/ exact sc fun _ _ => sc fun _ _ => by ring
theorem qgram1 (n m) (V : ℕ → ℕ → ℝ) (x : ℕ → ℝ) : quad n (fun a b => ∑ i ∈ range m, V i a * V i b) x = ∑ i ∈ range m, (∑ a ∈ range n, x a * V i a)^2 := by
  simpa only [one_mul] using qgram n m V (fun _ => 1) x
theorem qconj (n m) (A V : ℕ → ℕ → ℝ) (x) : quad m (fun i j => ∑ a ∈ range n, V i a * ∑ b ∈ range n, A a b * V j b) x = quad n A fun a => ∑ i ∈ range m, x i * V i a := by
  rw [quad_conj]; refine sc fun _ _ => sc fun _ _ => ?_; congr 2; simp only [mul_sum, mul_assoc]
theorem swp (n m) (x y : ℕ → ℝ) (V : ℕ → ℕ → ℝ) : ∑ a ∈ range n, (∑ i ∈ range m, x i * V i a) * y a = ∑ i ∈ range m, x i * ∑ a ∈ range n, y a * V i a := by
  simp only [mul_sum, sum_mul]; rw [sum_comm]; congr! 2; /-> a✝¹ : x✝¹ ∈ range m;  a✝ : x✝ ∈ range n  ⊢ x x✝¹ * V x✝¹ x✝ * y x✝ = x x✝¹ * (y x✝ * V x✝¹ x✝) -/ ring
theorem psd_one {n} {A : ℕ → ℕ → ℝ} (h : psd n fun i j => (if i = j then 1 else 0) - A i j) (x) : quad n A x ≤ ∑ i ∈ range n, x i^2 := by
  simpa only [qdiag, one_mul] using quad_le h x
theorem bess {n} {G V : ℕ → ℕ → ℝ} {o : ℕ → ℝ} {C} (h : psd n fun i j => (if i = j then 1 else 0) - ∑ a ∈ range n, V i a * ∑ b ∈ range n, G a b * V j b)
    (H : ∀ z : ℕ → ℝ, 2 * ∑ a ∈ range n, z a * o a ≤ quad n G z + C) : ∑ i ∈ range n, (∑ a ∈ range n, o a * V i a)^2 ≤ C := by
  have a := psd_one h fun i => ∑ a ∈ range n, o a * V i a
  --> a : (quad n (fun i j => ∑ a ∈ range n, V i a * ∑ b ∈ range n, G a b * V j b) fun i => ∑ a ∈ range n, o a * V i a) ≤ ∑ i ∈ range n, (∑ a ∈ range n, o a * V i a) ^ 2
  have b := H fun a => ∑ i ∈ range n, (∑ a ∈ range n, o a * V i a) * V i a
  --> b : 2 * ∑ a ∈ range n, (∑ i ∈ range n, (∑ a ∈ range n, o a * V i a) * V i a) * o a ≤ (quad n G fun a => ∑ i ∈ range n, (∑ a ∈ range n, o a * V i a) * V i a) + C
  rw [qconj] at a; rw [swp] at b; simp only [← sq] at b; /-> a : (quad n G fun a => ∑ i ∈ range n, (∑ a ∈ range n, o a * V i a) * V i a) ≤ …;  b : 2 * ∑ x ∈ range n, (∑ a ∈ range n, o a * V x a) ^ 2 ≤ … -/ linarith
theorem heat_GG {s t A} (hs : 0 < s) (ht : 0 < t) : heat t (GG s A) = GG (s+t) A := by ext x; rw [heat, ip_GG ht hs, add_comm]; /-> x : Space  ⊢ hk (s + t) (‖x - A‖ ^ 2) = GG (s + t) A x -/ rfl
theorem heat_BG {k s t A} (hs : 0 < s) (ht : 0 < t) : heat t (BG k s A) = BG k (s+t) A := by ext x; rw [heat, ip_BG ht hs, add_comm]; /-> x : Space  ⊢ hb k (s + t) (‖x - A‖ ^ 2) = BG k (s + t) A x -/ rfl
namespace OB.Facts
variable (F : OB.Facts)
include F
theorem k : 0 < kap := F.1.1
theorem c : ∀ a < nb, 0 < cs a := F.1.2.2.1
theorem m : ∀ a < nm, 0 < ms a := F.1.2.2.2.1
theorem u : ∀ a < nu, ui a < nm := F.1.2.2.2.2
theorem ct : ∀ a < nb, Trial (chi a) := fun a h => GG_t (F.c a h)
theorem cr : ∀ a < nb, Rapid (chi a) := fun a h => GG_r (F.c a h)
theorem br : ∀ a < nb, Rapid (bchi a) := fun a h => BG_r (F.c a h)
theorem mr : ∀ a < nm, Rapid (mG a) := fun a h => GG_r (F.m a h)
theorem ur : Rapid UU := lc_rapid fun a h => F.mr _ (F.u a h)
theorem s {e} (h : e < 2) : ∀ j < kn e, 0 < ks e j := fun j hj => ((F.2.1 e h).2.2.2.1 j hj).1
theorem kb {e} (h : e < 2) : Bil Rapid (Ker e) := KKB (F.s h)
theorem bnn (q) : 0 ≤ Bq q := add_nonneg (kin_nn q) (mul_nonneg F.k.le (ip_nn q))
theorem dual {e f u} (h : e < 2) (hf : Rapid f) (hu : Trial u) : 2 * ip f u ≤ Bq u + Ker e f f := by
  obtain ⟨a, b, c, d, g⟩ := F.2.1 e h
  --> a : 0 < kk e;  b : 0 ≤ kd e;  c : 1 ≤ kd e * kp (kk e);  d : ∀ j < kn e, 0 < ks e j ∧ 0 ≤ kc e j
  --> g : ∀ i < kk e, 1 ≤ (kp i + kap) * (kd e + ∑ j ∈ range (kn e), kc e j * rexp (-ks e j * kp (i + 1) / 4))
  have k := F.k
  --> k : 0 < kap
  refine dualK hf hu k b (F.s h) fun P hP => ?_
  --> P : ℝ;  hP : 0 ≤ P  ⊢ 1 ≤ (P + kap) * (kd e + ∑ i ∈ range (kn e), kc e i * rexp (-ks e i * P / 4))
  have nn (P) : 0 ≤ ∑ j ∈ range (kn e), kc e j * exp (-ks e j * P / 4) := sum_nonneg fun j hj => mul_nonneg (d j (mem_range.1 hj)).2 (exp_pos _).le
  rcases le_total (kp (kk e)) P with l | l
  --> l : kp (kk e) ≤ P
  · nlinarith [nn P]
  --> l : P ≤ kp (kk e)
  obtain ⟨i, hi, l, r⟩ := exists_mesh_cell kp a (x := P) ⟨by simpa [kp], l⟩
  --> i : ℕ;  hi : i < kk e;  l : kp i ≤ P;  r : P ≤ kp (i + 1)
  refine (g i hi).trans (mul_le_mul (by linarith) (add_le_add le_rfl (sle fun j hj => mul_le_mul_of_nonneg_left (exp_le_exp.2 ?_) (d j hj).2)) (add_nonneg b (nn _)) (by linarith))
  --> j : ℕ;  hj : j < kn e  ⊢ -ks e j * kp (i + 1) / 4 ≤ -ks e j * P / 4
  nlinarith [(d j hj).1]
theorem split {q} (h : Perp q) (p) (t : ℝ) : Bq (fun x => 1 * lc nb p chi x + t * q x) = quad nb Bm p + t^2 * Bq q := by
  have T := lc_trial (c := p) F.ct
  --> T : Trial (lc nb p chi)
  have e {v} (hv : Trial v) : kin (lc nb p chi) v + kap * ip (lc nb p chi) v = ∑ a ∈ range nb, p a * ip (bchi a) v := by
    rw [kinB.l F.ct hv, ipB.l F.cr hv.rapid, mul_sum, ← sum_add_distrib]; /-> ⊢ ∑ x ∈ range nb, (p x * kin (chi x) v + kap * (p x * ip (chi x) v)) = ∑ a ∈ range nb, p a * ip (bchi a) v -/ exact sc fun a ha => by rw [bchi, ← kin_GG (F.c a ha) hv, chi]; /-> a : ℕ;  ha : a < nb  ⊢ p a * kin (GG (cs a) (vec (cx a))) v + kap * (p a * ip (GG (cs a) (vec (cx a))) v) = p a * (kin (GG (cs a) (vec (cx a))) v + kap * ip (GG (cs a) (vec (cx a))) v) -/ ring
  have a := (e h.1).trans (sum_eq_zero fun a ha => by rw [h.2 a (mem_range.1 ha), mul_zero])
  --> a : kin (lc nb p chi) q + kap * ip (lc nb p chi) q = 0
  have b : _ = quad nb Bm p := (e T).trans (by
    --> ⊢ ∑ a ∈ range nb, p a * ip (bchi a) (lc nb p chi) = quad nb Bm p
    rw [quad, sum_comm]; refine sc fun a ha => ?_; rw [ip_comm, ipB.l F.cr (F.br a ha), mul_sum]
    --> a : ℕ;  ha : a < nb
    --> ⊢ ∑ i ∈ range nb, p a * (p i * ip (chi i) (bchi a)) = ∑ x ∈ range nb, p x * Bm x a * p a
    exact sc fun b hb => by rw [chi, bchi, ip_BG (F.c b hb) (F.c a ha), dd_vec, Bm, cd]; /-> b : ℕ;  hb : b < nb  ⊢ p a * (p b * Numerics.hb kap (cs b + cs a) (dd (cx b 0 - cx a 0) (cx b 1 - cx a 1) (cx b 2 - cx a 2))) = p b * Numerics.hb kap (cs b + cs a) (dd (cx b 0 - cx a 0) (cx b 1 - cx a 1) (cx b 2 - cx a 2)) * p a -/ ring)
  --> b : kin (lc nb p chi) (lc nb p chi) + kap * ip (lc nb p chi) (lc nb p chi) = quad nb Bm p
  rw [Bq, Bq, kinB.two T h.1, ipB.two T.rapid h.1.rapid]; /-> ⊢ 1 ^ 2 * kin (lc nb p chi) (lc nb p chi) + 2 * 1 * t * kin (lc nb p chi) q + t ^ 2 * kin q q + kap * (1 ^ 2 * ip (lc nb p chi) (lc nb p chi) + 2 * 1 * t * ip (lc nb p chi) q + t ^ 2 * ip q q) = quad nb Bm p + t ^ 2 * (kin q q + kap * ip q q) -/ linear_combination b + 2*t*a
theorem cb {a b} (ha : a < nb) (hb : b < nb) : ip (chi a) (bchi b) = Bm a b := by rw [chi, bchi, ip_BG (F.c a ha) (F.c b hb), dd_vec]; /-> ⊢ Numerics.hb kap (cs a + cs b) (dd (cx a 0 - cx b 0) (cx a 1 - cx b 1) (cx a 2 - cx b 2)) = Bm a b -/ rfl
theorem bb (z) : ip (lc nb z bchi) (lc nb z bchi) = quad nb B2 z := ipB.q F.br fun a ha b hb => by rw [bchi, bchi, ip_BB (F.c a ha) (F.c b hb), dd_vec]; /-> ⊢ hbb kap (cs a + cs b) (dd (cx a 0 - cx b 0) (cx a 1 - cx b 1) (cx a 2 - cx b 2)) = B2 a b -/ rfl
theorem qdual {q f t} (h : Perp q) (hf : Rapid f) (ht : 0 < t) : 2 * ip f q ≤ t * Bq q + 1/t * (Ker 0 f f - quad nb Wm fun a => ip (chi a) f) := by
  have := bess (G := Bm) (V := V1) (n := nb) (o := fun a => ip (chi a) f) (C := t^2 * Bq q + Ker 0 f f - 2*t*ip f q) (by simpa [BV1] using F.2.2.2.1) fun z => by
    --> z : ℕ → ℝ
    --> ⊢ 2 * ∑ a ∈ range nb, z a * ip (chi a) f ≤ quad nb Bm z + (t ^ 2 * Bq q + Ker 0 f f - 2 * t * ip f q)
    have T := lc_trial (c := z) F.ct
    --> T : Trial (lc nb z chi)
    have := F.dual (e := 0) (u := fun x => 1 * lc nb z chi x + t * q x) (by omega) hf (by have := h.1; /-> this : Trial q  ⊢ Trial fun x => 1 * lc nb z chi x + t * q x -/ fun_prop)
    --> this : (2 * ip f fun x => 1 * lc nb z chi x + t * q x) ≤ (Bq fun x => 1 * lc nb z chi x + t * q x) + Ker 0 f f
    rw [F.split h, ip_two hf T.rapid h.1.rapid, ip_comm f (lc _ _ _), ipB.l F.cr hf] at this; /-> this : 2 * (1 * ∑ i ∈ range nb, z i * ip (chi i) f + t * ip f q) ≤ quad nb Bm z + t ^ 2 * Bq q + Ker 0 f f -/ linarith
  --> this : ∑ i ∈ range nb, (∑ a ∈ range nb, ip (chi a) f * V1 i a) ^ 2 ≤ t ^ 2 * Bq q + Ker 0 f f - 2 * t * ip f q
  unfold Wm; rw [qgram1]; refine le_of_mul_le_mul_left ?_ ht; rw [mul_add, ← mul_assoc t (1/t), mul_one_div_cancel ht.ne']; /-> ⊢ t * (2 * ip f q) ≤ t * (t * Bq q) + 1 * (Ker 0 f f - ∑ i ∈ range nb, (∑ a ∈ range nb, ip (chi a) f * V1 i a) ^ 2) -/ linarith
theorem dual1 {f q t} (hf : Rapid f) (hq : Trial q) (ht : 0 < t) (p : ℝ) : 2 * (p * ip f q) ≤ t * Bq q + Ker 1 f f / t * p^2 := by
  have := F.dual (e := 1) (f := fun x => p * f x) (u := fun x => t * q x) (by omega) (by fun_prop) (by fun_prop)
  --> this : (2 * ip (fun x => p * f x) fun x => t * q x) ≤ (Bq fun x => t * q x) + Ker 1 (fun x => p * f x) fun x => p * f x
  rw [Bq, kinB.sm hq, ipB.sm hq.rapid, (F.kb (by omega)).sm hf, ip] at this
  --> this : 2 * ∫ (x : Space), p * f x * (t * q x) ≤ t ^ 2 * kin q q + kap * (t ^ 2 * ip q q) + p ^ 2 * Ker 1 f f
  simp only [mul_mul_mul_comm p, integral_const_mul] at this
  --> this : 2 * (p * t * ∫ (a : Space), f a * q a) ≤ t ^ 2 * kin q q + kap * (t ^ 2 * ip q q) + p ^ 2 * Ker 1 f f
  refine le_of_mul_le_mul_left ?_ ht; rw [mul_add, ← mul_assoc t (_/t), mul_div_cancel₀ _ ht.ne', Bq, ip]; /-> ⊢ t * (2 * (p * ∫ (x : Space), f x * q x)) ≤ t * (t * (kin q q + kap * ip q q)) + Ker 1 f f * p ^ 2 -/ linarith
theorem solve (o : ℕ → ℝ) : ∃ p : ℕ → ℝ, ∀ b < nb, ∑ a ∈ range nb, p a * Bm a b = o b := by
  let M : Matrix (Fin nb) (Fin nb) ℝ := .of fun a b => Bm a b
  let E (v : Fin nb → ℝ) (a) := if h : a < nb then v ⟨a, h⟩ else 0
  have e (v) (b : Fin nb) : M.vecMulLinear v b = ∑ a ∈ range nb, E v a * Bm a b := by simp [M, E, sum_range, Matrix.vecMul, dotProduct]
  obtain ⟨v, h⟩ := LinearMap.surjective_of_injective (f := M.vecMulLinear) ((injective_iff_map_eq_zero _).2 fun v h => by
    --> v : Fin nb → ℝ;  h : M.vecMulLinear v = 0  ⊢ v = 0
    have := quad_le F.2.2.1 (E v)
    --> this : quad nb (fun i j => if i = j then 1e-15 else 0) (E v) ≤ quad nb Bm (E v)
    have z : quad nb Bm (E v) = 0 := by
      rw [quad, sum_comm]; /-> ⊢ ∑ y ∈ range nb, ∑ x ∈ range nb, E v x * Bm x y * E v y = 0 -/ exact sum_eq_zero fun b hb => by rw [← sum_mul, ← e v ⟨b, mem_range.1 hb⟩, h]; /-> b : ℕ;  hb : b ∈ range nb  ⊢ 0 ⟨b, ⋯⟩ * E v b = 0 -/ simp
    rw [z, qdiag, sum_range] at this; ext a
    --> this : ∑ i, 1e-15 * E v ↑i ^ 2 ≤ 0;  a : Fin nb  ⊢ v a = 0 a
    have := (single_le_sum (fun _ _ => by positivity) (mem_univ a)).trans this
    --> this : 1e-15 * E v ↑a ^ 2 ≤ 0
    simp only [E, a.2, dite_true] at this; exact pow_eq_zero_iff two_ne_zero |>.1 (le_antisymm (by linarith) (sq_nonneg _))) fun b => o b
  --> v : Fin nb → ℝ;  h : M.vecMulLinear v = fun b => o ↑b
  exact ⟨E v, fun b hb => by rw [← e v ⟨b, hb⟩, h]⟩
theorem resid {q} (h : Perp q) (p) : wp UU (lc nb p chi) (lc nb p chi) + 2 * wp UU (lc nb p chi) q ≤ quad nb Fm p + (rho + ∑ a ∈ range nb, rwt a) * Bq q := by
  have R := F.2.2.2.2.2.1
  --> R : ∀ a < nb, 0 < rwt a ∧ ∀ j < rn a, 0 < rs a j
  have K := F.kb (e := 1) (by omega)
  --> K : Bil Rapid (Ker 1)
  have S := F.s (e := 1) (by omega)
  --> S : ∀ j < kn 1, 0 < ks 1 j
  have qr := h.1.rapid
  --> qr : Rapid q
  have K0 {s t} (hs : 0 < s) (ht : 0 < t) (A B) : Ker 1 (GG s A) (GG t B) = k0 (s+t) (‖A-B‖^2) := by
    rw [Ker, KK, ip_GG hs ht, k0]; congr 1; /-> ⊢ ∑ i ∈ range (kn 1), kc 1 i * HH (ks 1 i) (GG s A) (GG t B) = ∑ j ∈ range (kn 1), kc 1 j * hk (s + t + ks 1 j) (‖A - B‖ ^ 2) -/ exact sc fun j hj => by rw [HH, heat_GG ht (S j hj), ip_GG hs (add_pos ht (S j hj)), add_assoc]
  have K1 {s t} (hs : 0 < s) (ht : 0 < t) (A B) : Ker 1 (GG s A) (BG kap t B) = k1 (s+t) (‖A-B‖^2) := by
    rw [Ker, KK, ip_BG hs ht, k1]; congr 1; /-> ⊢ ∑ i ∈ range (kn 1), kc 1 i * HH (ks 1 i) (GG s A) (BG kap t B) = ∑ j ∈ range (kn 1), kc 1 j * hb kap (s + t + ks 1 j) (‖A - B‖ ^ 2) -/ exact sc fun j hj => by rw [HH, heat_BG ht (S j hj), ip_BG hs (add_pos ht (S j hj)), add_assoc]
  have K2 {s t} (hs : 0 < s) (ht : 0 < t) (A B) : Ker 1 (BG kap s A) (BG kap t B) = k2 (s+t) (‖A-B‖^2) := by
    rw [Ker, KK, ip_BB hs ht, k2]; congr 1; /-> ⊢ ∑ i ∈ range (kn 1), kc 1 i * HH (ks 1 i) (BG kap s A) (BG kap t B) = ∑ j ∈ range (kn 1), kc 1 j * hbb kap (s + t + ks 1 j) (‖A - B‖ ^ 2) -/ exact sc fun j hj => by rw [HH, heat_BG ht (S j hj), ip_BB hs (add_pos ht (S j hj)), add_assoc]
  let P (a) := lc nu (pq a) fun u => GG (pw a u) (vec (px a u))
  let D (a) := lc (rn a) (rc a) fun j => GG (rs a j) (vec (rx a j))
  let Y (a) := lc nb (rp a) bchi
  have pw0 {a u} (ha : a < nb) (hu : u < nu) : 0 < pw a u := by have := F.c a ha; have := F.m _ (F.u u hu); unfold pw; /-> this✝ : 0 < cs a;  this : 0 < ms (ui u)  ⊢ 0 < ms (ui u) * cs a / (ms (ui u) + cs a) -/ positivity
  have p1 {a} (ha : a < nb) : ∀ u < nu, Rapid (GG (pw a u) (vec (px a u))) := fun u hu => GG_r (pw0 ha hu)
  have d1 {a} (ha : a < nb) : ∀ j < rn a, Rapid (GG (rs a j) (vec (rx a j))) := fun j hj => GG_r ((R a ha).2 j hj)
  have pr : ∀ a < nb, Rapid (P a) := fun a ha => lc_rapid (p1 ha)
  have dr : ∀ a < nb, Rapid (D a) := fun a ha => lc_rapid (d1 ha)
  have yr : ∀ a < nb, Rapid (Y a) := fun a _ => lc_rapid F.br
  have UP {a} (ha : a < nb) (v) : wp UU (chi a) v = ip (P a) v := by
    simp only [wp, ip, ← mul_assoc]; congr 1; ext x; congr 1; rw [UU, lc, sum_mul]
    --> x : Space  ⊢ ∑ i ∈ range nu, uq i * mG (ui i) x * chi a x = P a x
    exact sc fun u hu => by rw [mul_assoc, mG, chi, GG_mul (F.m _ (F.u u hu)) (F.c a ha), mid_vec, dd_vec, ← mul_assoc]; /-> u : ℕ;  hu : u < nu  ⊢ uq u * hk (ms (ui u) + cs a) (dd (mx (ui u) 0 - cx a 0) (mx (ui u) 1 - cx a 1) (mx (ui u) 2 - cx a 2)) * GG (ms (ui u) * cs a / (ms (ui u) + cs a)) (vec fun k => (cs a * mx (ui u) k + ms (ui u) * cx a k) / (ms (ui u) + cs a)) x = pq a u * (fun u => GG (pw a u) (vec (px a u))) u x -/ rfl
  have u0 := (wpB F.ur.weight).q (c := p) (M := Um) F.cr fun a ha b hb => by
    --> a : ℕ;  ha : a < nb;  b : ℕ;  hb : b < nb  ⊢ wp UU (chi a) (chi b) = Um a b
    rw [UP ha, ipB.l (p1 ha) (F.cr b hb)]; /-> ⊢ ∑ i ∈ range nu, pq a i * ip (GG (pw a i) (vec (px a i))) (chi b) = Um a b -/ exact sc fun u hu => by rw [chi, ip_GG (pw0 ha hu) (F.c b hb), dd_vec]
  --> u0 : wp UU (lc nb p chi) (lc nb p chi) = quad nb Um p
  have kd {a b} (ha : a < nb) (hb : b < nb) : Ker 1 (D a) (D b) = kdd a b := by
    rw [K.ll (d1 ha) (d1 hb)]; /-> ⊢ ∑ i ∈ range (rn a), ∑ j ∈ range (rn b), rc a i * Ker 1 (GG (rs a i) (vec (rx a i))) (GG (rs b j) (vec (rx b j))) * rc b j = kdd a b -/ exact sc fun i hi => sc fun j hj => by rw [K0 ((R a ha).2 i hi) ((R b hb).2 j hj), dd_vec]
  have r1 := K.q (c := p) (M := R1) dr fun a ha b hb => by
    --> a : ℕ;  ha : a < nb;  b : ℕ;  hb : b < nb  ⊢ Ker 1 (D a) (D b) = R1 a b
    unfold R1 Kdd; split_ifs; /-> h✝ : b ≤ a  ⊢ Ker 1 (D a) (D b) = kdd a b -/ exacts [kd ha hb, (K.symm (dr a ha) (dr b hb)).trans (kd hb ha), by omega]
  --> r1 : Ker 1 (lc nb p D) (lc nb p D) = quad nb R1 p
  have r2 : Ker 1 (lc nb p D) (lc nb p Y) = quad nb R2 p := by
    rw [K.ll dr yr]; refine sc fun a ha => sc fun b _ => ?_; congr 2
    --> a : ℕ;  ha : a < nb;  b : ℕ;  x✝ : b < nb  ⊢ Ker 1 (D a) (Y b) = R2 a b
    rw [K.r F.br (dr a ha)]; refine sc fun j hj => congrArg _ ?_
    --> j : ℕ;  hj : j < nb  ⊢ Ker 1 (D a) (bchi j) = Kdb a j
    rw [K.l (d1 ha) (F.br j hj)]; /-> ⊢ ∑ i ∈ range (rn a), rc a i * Ker 1 (GG (rs a i) (vec (rx a i))) (bchi j) = Kdb a j -/ exact sc fun i hi => by rw [bchi, K1 ((R a ha).2 i hi) (F.c j hj), dd_vec]
  have r3 := K.q (c := p) (M := R3) yr fun a ha b hb => by
    --> a : ℕ;  ha : a < nb;  b : ℕ;  hb : b < nb  ⊢ Ker 1 (Y a) (Y b) = R3 a b
    rw [K.l F.br (yr b hb)]; refine sc fun i hi => congrArg _ ?_
    --> i : ℕ;  hi : i < nb  ⊢ Ker 1 (bchi i) (Y b) = Kbp b i
    rw [K.r F.br (F.br i hi)]; /-> ⊢ ∑ i_1 ∈ range nb, rp b i_1 * Ker 1 (bchi i) (bchi i_1) = Kbp b i -/ exact sc fun j hj => by rw [bchi, bchi, K2 (F.c i hi) (F.c j hj), dd_vec]; /-> j : ℕ;  hj : j < nb  ⊢ rp b j * k2 (cs i + cs j) (dd (cx i 0 - cx j 0) (cx i 1 - cx j 1) (cx i 2 - cx j 2)) = rp b j * Kbb i j -/ rfl
  --> r3 : Ker 1 (lc nb p Y) (lc nb p Y) = quad nb R3 p
  have Dr := lc_rapid (c := p) dr; have Yr := lc_rapid (c := p) yr
  --> Dr : Rapid (lc nb p D);  Yr : Rapid (lc nb p Y)
  have m := F.dual1 (f := fun x => 1 * lc nb p D x + -1 * lc nb p Y x) (by fun_prop) h.1 F.1.2.1 1
  --> m : 2 * (1 * ip (fun x => 1 * lc nb p D x + -1 * lc nb p Y x) q) ≤ rho * Bq q + (Ker 1 (fun x => 1 * lc nb p D x + -1 * lc nb p Y x) fun x => 1 * lc nb p D x + -1 * lc nb p Y x) / rho * 1 ^ 2
  have y0 : ip q (lc nb p Y) = 0 := by
    rw [ipB.r yr qr]; refine sum_eq_zero fun a _ => ?_
    --> a : ℕ;  x✝ : a ∈ range nb  ⊢ p a * ip q (Y a) = 0
    rw [ip_comm, ipB.l F.br qr, sum_eq_zero fun b hb => by rw [h.2 b (mem_range.1 hb), mul_zero], mul_zero]
  rw [K.two Dr Yr, r1, r2, r3, ip_comm, ip_two qr Dr Yr, y0] at m
  --> m : 2 * (1 * (1 * ip q (lc nb p D) + -1 * 0)) ≤ rho * Bq q + (1 ^ 2 * quad nb R1 p + 2 * 1 * -1 * quad nb R2 p + (-1) ^ 2 * quad nb R3 p) / rho * 1 ^ 2
  have e : 2 * wp UU (lc nb p chi) q - 2 * ip q (lc nb p D) ≤ (∑ a ∈ range nb, rwt a) * Bq q + ∑ a ∈ range nb, Ke a / rwt a * p a^2 := by
    rw [(wpB F.ur.weight).l F.cr qr, ipB.r dr qr, mul_sum, mul_sum, sum_mul, ← sum_sub_distrib, ← sum_add_distrib]; refine sle fun a ha => ?_
    --> a : ℕ;  ha : a < nb
    --> ⊢ 2 * (p a * wp UU (chi a) q) - 2 * (p a * ip q (D a)) ≤ rwt a * Bq q + Ke a / rwt a * p a ^ 2
    have x := pr a ha; have y := dr a ha
    --> x : Rapid (P a);  y : Rapid (D a)
    have m := F.dual1 (f := fun x => 1 * P a x + -1 * D a x) (by clear_value P D; fun_prop) h.1 (R a ha).1 (p a)
    --> m : 2 * (p a * ip (fun x => 1 * P a x + -1 * D a x) q) ≤ rwt a * Bq q + (Ker 1 (fun x => 1 * P a x + -1 * D a x) fun x => 1 * P a x + -1 * D a x) / rwt a * p a ^ 2
    have k : Ke a = Ker 1 (P a) (P a) - 2 * Ker 1 (P a) (D a) + Ker 1 (D a) (D a) := by
      rw [kd ha ha, K.ll (p1 ha) (p1 ha), K.ll (p1 ha) (d1 ha), Ke]; congr 2
      --> ⊢ ∑ i ∈ range nu, ∑ j ∈ range nu, pq a i * k0 (pw a i + pw a j) (dd (px a i 0 - px a j 0) (px a i 1 - px a j 1) (px a i 2 - px a j 2)) * pq a j = ∑ i ∈ range nu, ∑ j ∈ range nu, pq a i * Ker 1 (GG (pw a i) (vec (px a i))) (GG (pw a j) (vec (px a j))) * pq a j
      · exact sc fun i hi => sc fun j hj => by rw [K0 (pw0 ha hi) (pw0 ha hj), dd_vec]
      --> ⊢ 2 * ∑ i ∈ range nu, ∑ j ∈ range (rn a), pq a i * k0 (pw a i + rs a j) (dd (px a i 0 - rx a j 0) (px a i 1 - rx a j 1) (px a i 2 - rx a j 2)) * rc a j = 2 * ∑ i ∈ range nu, ∑ j ∈ range (rn a), pq a i * Ker 1 (GG (pw a i) (vec (px a i))) (GG (rs a j) (vec (rx a j))) * rc a j
      · congr 1; /-> ⊢ ∑ i ∈ range nu, ∑ j ∈ range (rn a), pq a i * k0 (pw a i + rs a j) (dd (px a i 0 - rx a j 0) (px a i 1 - rx a j 1) (px a i 2 - rx a j 2)) * rc a j = ∑ i ∈ range nu, ∑ j ∈ range (rn a), pq a i * Ker 1 (GG (pw a i) (vec (px a i))) (GG (rs a j) (vec (rx a j))) * rc a j -/ exact sc fun i hi => sc fun j hj => by rw [K0 (pw0 ha hi) ((R a ha).2 j hj), dd_vec]
    rw [K.two x y, ip_comm, ip_two qr x y] at m; rw [k, UP ha, ip_comm]; /-> m : 2 * (p a * (1 * ip q (P a) + -1 * ip q (D a))) ≤ rwt a * Bq q + (1 ^ 2 * Ker 1 (P a) (P a) + 2 * 1 * -1 * Ker 1 (P a) (D a) + (-1) ^ 2 * Ker 1 (D a) (D a)) / rwt a * p a ^ 2  ⊢ 2 * (p a * ip q (P a)) - 2 * (p a * ip q (D a)) ≤ rwt a * Bq q + (Ker 1 (P a) (P a) - 2 * Ker 1 (P a) (D a) + Ker 1 (D a) (D a)) / rwt a * p a ^ 2 -/ linear_combination m
  unfold Fm; simp only [qadd, qmul, qsub, qdiag]; rw [u0]; /-> ⊢ quad nb Um p + 2 * wp UU (lc nb p chi) q ≤ quad nb Um p + 1 / rho * (quad nb R1 p - 2 * quad nb R2 p + quad nb R3 p) + ∑ a ∈ range nb, Ke a / rwt a * p a ^ 2 + … -/ linear_combination m + e
theorem decomp {u} (hu : Trial u) : ∃ p q, Perp q ∧ (∀ f, Rapid f → ip f u = ∑ a ∈ range nb, p a * ip (chi a) f + ip f q) ∧
    Bq u = quad nb Bm p + Bq q ∧ wp UU u u ≤ quad nb Fm p + (rho + ∑ a ∈ range nb, rwt a) * Bq q + wp UU q q ∧ quad nb Sm p ≤ ip u u ∧
    ∀ b < nb, ∑ a ∈ range nb, p a * Bm a b = ip (bchi b) u := by
  obtain ⟨p, hp⟩ := F.solve fun b => ip (bchi b) u
  --> p : ℕ → ℝ;  hp : ∀ b < nb, ∑ a ∈ range nb, p a * Bm a b = ip (bchi b) u
  have T := lc_trial (c := p) F.ct
  --> T : Trial (lc nb p chi)
  obtain ⟨q, hq, e⟩ : ∃ q : Fn, Trial q ∧ u = fun x => 1 * lc nb p chi x + 1 * q x := ⟨fun x => u x - lc nb p chi x, by fun_prop, by simp⟩
  have I (f) (hf : Rapid f) : ip f u = ∑ a ∈ range nb, p a * ip (chi a) f + ip f q := by rw [e, ip_two hf T.rapid hq.rapid, ip_comm, ipB.l F.cr hf, one_mul, one_mul]
  have P : Perp q := ⟨hq, fun b hb => by have := I _ (F.br b hb); rw [sc fun a ha => by rw [F.cb ha hb], hp b hb] at this; /-> b : ℕ;  hb : b < nb;  this : ip (bchi b) u = ip (bchi b) u + ip (bchi b) q  ⊢ ip (bchi b) q = 0 -/ linarith⟩
  refine ⟨p, q, P, I, by rw [e, F.split P]; ring, by rw [e, (wpB F.ur.weight).two T.rapid hq.rapid]; linarith [F.resid P p], ?_, hp⟩
  --> ⊢ quad nb Sm p ≤ ip u u
  have := bess (G := B2) (V := V2) (n := nb) (o := fun b => ∑ a ∈ range nb, p a * Bm a b) (C := ip u u) (by simpa [BV2] using F.2.2.2.2.1) fun z => by
    --> z : ℕ → ℝ  ⊢ 2 * ∑ a ∈ range nb, z a * ∑ a_1 ∈ range nb, p a_1 * Bm a_1 a ≤ quad nb B2 z + ip u u
    have := ip_nn fun x => 1 * lc nb z bchi x + -1 * u x
    --> this : 0 ≤ ip (fun x => 1 * lc nb z bchi x + -1 * u x) fun x => 1 * lc nb z bchi x + -1 * u x
    rw [ipB.two (lc_rapid F.br) hu.rapid, F.bb, ipB.l F.br hu.rapid] at this
    --> this : 0 ≤ 1 ^ 2 * quad nb B2 z + 2 * 1 * -1 * ∑ i ∈ range nb, z i * ip (bchi i) u + (-1) ^ 2 * ip u u
    rw [sc fun b hb => by rw [hp b hb]]; /-> ⊢ 2 * ∑ i ∈ range nb, z i * ip (bchi i) u ≤ quad nb B2 z + ip u u -/ linarith
  --> this : ∑ i ∈ range nb, (∑ a ∈ range nb, (∑ a_1 ∈ range nb, p a_1 * Bm a_1 a) * V2 i a) ^ 2 ≤ ip u u
  unfold Sm; rw [qgram1]; /-> ⊢ ∑ i ∈ range nb, (∑ a ∈ range nb, p a * V3 i a) ^ 2 ≤ ip u u -/ simpa only [swp, V3, mul_comm (V2 _ _)] using this
end OB.Facts
end
end

-- Module ST
section
noncomputable section
open MeasureTheory QM Real Finset Numerics
set_option maxHeartbeats 600000
def hm (c : ℕ) : ℤ := c - hl c ^ 2 - hl c
theorem hm_mem : ∀ c < 9, hm c ∈ Icc (-(hl c) : ℤ) (hl c) := by intro c h; /-> c : ℕ;  h : c < 9 -/ interval_cases c <;> simp [hm, hl]
theorem hm_inj {c d} (hc : c < 9) (hd : d < 9) : (hl c = hl d ∧ hm c = hm d) ↔ c = d :=
  ⟨fun ⟨a, b⟩ => by simpa [hm, a] using b, by rintro rfl; /-> hd : c < 9  ⊢ hl c = hl c ∧ hm c = hm c -/ simp⟩
theorem yy_eq {c} (h : c < 9) (x : Space) : solidHarmonic (hl c) (hm c) x = yy c (x 0) (x 1) (x 2) := by
  unfold solidHarmonic yy yn; rw [EuclideanSpace.norm_sq_eq]
  refine congrArg₂ _ (congrArg _ ?_) ?_
  --> ⊢ (2 * ↑(hl c) + 1) * ↑(hl c - (hm c).natAbs).factorial / ((if hm c = 0 then 4 else 2) * π * ↑(hl c + (hm c).natAbs).factorial) = (if c = 0 then 1 else if c < 4 then 3 else if c = 6 then 5 else if c % 2 = 1 then 5 / 3 else 5 / 12) / (4 * π)
  · interval_cases c <;> norm_num [hl, hm, Nat.factorial] <;> ring
  · interval_cases c <;> norm_num [hl, hm, legendreFactor, prod_range_succ, sq, Fin.sum_univ_three] <;> ring
def YG (c : ℕ) (s : ℝ) (y : Space) : Fn := fun x => solidHarmonic (hl c) (hm c) (x - y) * GG s y x
theorem YG_r {c s y} (hs : 0 < s) : Rapid (YG c s y) := by
  have := GG_r (A := y) hs
  --> this : Rapid (GG s y)
  have : Tempered fun x => solidHarmonic (hl c) (hm c) (x - y) := by fun_prop
  have := this.slow
  --> this : Slow fun x => solidHarmonic (hl c) (hm c) (x - y)
  unfold YG; /-> ⊢ Rapid fun x => solidHarmonic (hl c) (hm c) (x - y) * GG s y x -/ apply Rapid.slow_mul <;> assumption
theorem YG_shift (c s y x) : YG c s y x = YG c s 0 (x - y) := by simp [YG, GG]
theorem ip_YG {c s t} (y A) (hc : c < 9) (hs : 0 < s) (ht : 0 < t) : ip (GG t A) (YG c s y) = (s/(s+t))^hl c * YG c (s+t) y A := by
  have key {w} (hw : 0 < w) (C : Space) : ∫ x, solidHarmonic (hl c) (hm c) (x - y) * GG w C x = solidHarmonic (hl c) (hm c) (C - y) := by
    let f (a b d : ℝ) := yy c (C 0 - y 0 + a) (C 1 - y 1 + b) (C 2 - y 2 + d)
    convert mono_int (A := C) hw ![f 0 0 0, (f 1 0 0 - f (-1) 0 0)/2, (f 0 1 0 - f 0 (-1) 0)/2, (f 0 0 1 - f 0 0 (-1))/2,
      (f 1 0 0 + f (-1) 0 0)/2 - f 0 0 0, (f 0 1 0 + f 0 (-1) 0)/2 - f 0 0 0, (f 0 0 1 + f 0 0 (-1))/2 - f 0 0 0,
      f 1 1 0 - f 1 0 0 - f 0 1 0 + f 0 0 0, f 1 0 1 - f 1 0 0 - f 0 0 1 + f 0 0 0, f 0 1 1 - f 0 1 0 - f 0 0 1 + f 0 0 0]
      ![![0,0,0],![1,0,0],![0,1,0],![0,0,1],![2,0,0],![0,2,0],![0,0,2],![1,1,0],![1,0,1],![0,1,1]] using 1
    · congr 1; ext x; congr 1
      --> x : Space  ⊢ (long)
      simp [yy_eq hc, Fin.sum_univ_succ, mono, Fin.prod_univ_three]; simp only [f, yy]; generalize yn c = n
      --> n : ℝ  ⊢ (long)
      interval_cases c <;> simp only [Nat.reduceEqDiff, ↓reduceIte] <;> ring
    · simp [yy_eq hc, Fin.sum_univ_succ, mom, Fin.prod_univ_three]; simp only [f, yy]; generalize yn c = n
      --> n : ℝ  ⊢ (long)
      interval_cases c <;> simp only [Nat.reduceEqDiff, ↓reduceIte] <;> ring
  trans hk (s+t) (‖y-A‖^2) * ∫ x, solidHarmonic (hl c) (hm c) (x - y) * GG (s*t/(s+t)) (mid s t y A) x
  --> ⊢ ip (GG t A) (YG c s y) = hk (s + t) (‖y - A‖ ^ 2) * ∫ (x : Space), solidHarmonic (hl c) (hm c) (x - y) * GG (s * t / (s + t)) (mid s t y A) x
  · rw [← integral_const_mul, ip]; congr 1; ext x; rw [mul_left_comm (hk _ _), ← GG_mul hs ht, YG]; /-> x : Space  ⊢ GG t A x * (solidHarmonic (hl c) (hm c) (x - y) * GG s y x) = solidHarmonic (hl c) (hm c) (x - y) * (GG s y x * GG t A x) -/ ring
  --> ⊢ hk (s + t) (‖y - A‖ ^ 2) * ∫ (x : Space), solidHarmonic (hl c) (hm c) (x - y) * GG (s * t / (s + t)) (mid s t y A) x = …
  rw [key (by positivity), show mid s t y A - y = (s/(s+t)) • (A - y) by ext k; simp [mid]; field_simp; /-> k : Fin 3  ⊢ t * y.ofLp k + s * A.ofLp k - y.ofLp k * (s + t) = s * (A.ofLp k - y.ofLp k) -/ ring,
    solidHarmonic_smul (by simpa using hm_mem c hc), YG, GG, norm_sub_rev]; /-> ⊢ hk (s + t) (‖A - y‖ ^ 2) * ((s / (s + t)) ^ hl c * solidHarmonic (hl c) (hm c) (A - y)) = (s / (s + t)) ^ hl c * (solidHarmonic (hl c) (hm c) (A - y) * hk (s + t) (‖A - y‖ ^ 2)) -/ ring
theorem rmom_eq {k s : ℝ} (h : 0 ≤ k) (hs : 0 < s) (n : ℕ) : IntegrableOn (fun r => r^n * exp (-k*r - r^2/s)) (Set.Ioi 0) ∧
    ∫ r in Set.Ioi 0, r^n * exp (-k*r - r^2/s) = rmom n k s := by
  have I (n : ℕ) : IntegrableOn (fun r => r^n * exp (-k*r - r^2/s)) (Set.Ioi 0) := by
    refine (integrable_rpow_mul_exp_neg_mul_sq (inv_pos.2 hs) (s := n) (by linarith [n.cast_nonneg (α := ℝ)])).integrableOn.mono' (Continuous.aestronglyMeasurable (by fun_prop)) (ae_restrict_of_forall_mem measurableSet_Ioi fun r (hr : 0 < r) => ?_)
    --> r : ℝ;  hr : 0 < r  ⊢ ‖r ^ n * rexp (-k * r - r ^ 2 / s)‖ ≤ r ^ ↑n * rexp (-s⁻¹ * r ^ 2)
    rw [norm_of_nonneg (by positivity), rpow_natCast]; gcongr _ * exp ?_; rw [div_eq_inv_mul]; /-> ⊢ -k * r - s⁻¹ * r ^ 2 ≤ -s⁻¹ * r ^ 2 -/ nlinarith
  refine ⟨I n, ?_⟩
  --> ⊢ ∫ (r : ℝ) in Set.Ioi 0, r ^ n * rexp (-k * r - r ^ 2 / s) = rmom n k s
  let M (n : ℕ) := ∫ r in Set.Ioi 0, r^n * exp (-k*r - r^2/s)
  have R (n : ℕ) : M (n+1) = s/2 * (0^n + n * M (n-1) - k * M n) := by
    have D (r : ℝ) : HasDerivAt (fun r => r^n * exp (-k*r - r^2/s)) (n * (r^(n-1) * exp (-k*r - r^2/s)) - k * (r^n * exp (-k*r - r^2/s)) - 2/s * (r^(n+1) * exp (-k*r - r^2/s))) r :=
      ((hasDerivAt_pow n r).mul (((hasDerivAt_id' r).const_mul (-k)).fun_sub ((hasDerivAt_pow 2 r).div_const s)).exp).congr_deriv (by simp; /-> r : ℝ  ⊢ ↑n * r ^ (n - 1) * rexp (-(k * r) - r ^ 2 / s) + r ^ n * (rexp (-(k * r) - r ^ 2 / s) * (-k - 2 * r / s)) = ↑n * (r ^ (n - 1) * rexp (-(k * r) - r ^ 2 / s)) - k * (r ^ n * rexp (-(k * r) - r ^ 2 / s)) - 2 / s * (r ^ (n + 1) * rexp (-(k * r) - r ^ 2 / s)) -/ ring)
    have i := ((I (n-1)).const_mul n).sub' ((I n).const_mul k)
    --> i : Integrable (fun a => ↑n * (a ^ (n - 1) * rexp (-k * a - a ^ 2 / s)) - k * (a ^ n * rexp (-k * a - a ^ 2 / s))) (volume.restrict (Set.Ioi 0))
    have j := i.sub' ((I (n+1)).const_mul (2/s))
    --> j : Integrable (fun a => ↑n * (a ^ (n - 1) * rexp (-k * a - a ^ 2 / s)) - k * (a ^ n * rexp (-k * a - a ^ 2 / s)) - 2 / s * (a ^ (n + 1) * rexp (-k * a - a ^ 2 / s))) (volume.restrict (Set.Ioi 0))
    have := integral_Ioi_of_hasDerivAt_of_tendsto' (fun r _ => D r) j (tendsto_zero_of_hasDerivAt_of_integrableOn_Ioi (fun r _ => D r) j (I n))
    --> this : ∫ (x : ℝ) in Set.Ioi 0, ↑n * (x ^ (n - 1) * rexp (-k * x - x ^ 2 / s)) - k * (x ^ n * rexp (-k * x - x ^ 2 / s)) - 2 / s * (x ^ (n + 1) * rexp (-k * x - x ^ 2 / s)) = 0 - 0 ^ n * rexp (-k * 0 - 0 ^ 2 / s)
    rw [integral_sub i ((I _).const_mul _), integral_sub ((I _).const_mul _) ((I _).const_mul _)] at this
    --> this : ((∫ (a : ℝ) in Set.Ioi 0, ↑n * (a ^ (n - 1) * rexp (-k * a - a ^ 2 / s))) - ∫ (a : ℝ) in Set.Ioi 0, k * (a ^ n * rexp (-k * a - a ^ 2 / s))) - ∫ (a : ℝ) in Set.Ioi 0, 2 / s * (a ^ (n + 1) * rexp (-k * a - a ^ 2 / s)) = …
    simp only [integral_const_mul] at this
    --> this : ((↑n * ∫ (a : ℝ) in Set.Ioi 0, a ^ (n - 1) * rexp (-k * a - a ^ 2 / s)) - k * ∫ (a : ℝ) in Set.Ioi 0, a ^ n * rexp (-k * a - a ^ 2 / s)) - 2 / s * ∫ (a : ℝ) in Set.Ioi 0, a ^ (n + 1) * rexp (-k * a - a ^ 2 / s) = …
    change n * M _ - k * M _ - 2/s * M _ = _ at this
    --> this : ↑n * M (n - 1) - k * M n - 2 / s * M (n + 1) = 0 - 0 ^ n * rexp (-k * 0 - 0 ^ 2 / s)
    simp at this; field_simp at this; /-> this : (↑n * M (n - 1) - k * M n) * s - 2 * M (n + 1) = -(s * 0 ^ n) -/ linarith
  have z : M 0 = rmom 0 k s := by
    obtain ⟨t, ht, rfl⟩ : ∃ t, 0 < t ∧ s = t^2 := ⟨√s, by positivity, (sq_sqrt hs.le).symm⟩
    --> ⊢ M 0 = rmom 0 k (t ^ 2)
    have i : Integrable fun x : ℝ => exp (-x^2) := by simpa using integrable_exp_neg_mul_sq one_pos
    have T := intervalIntegral_tendsto_integral_Ioi (b := fun r => r/t + k*t/2) (l := .atTop) 0 i.integrableOn (Filter.tendsto_atTop_add_const_right _ _ (Filter.tendsto_id.atTop_div_const ht))
    --> T : Filter.Tendsto (fun i => ∫ (x : ℝ) in 0..i / t + k * t / 2, rexp (-x ^ 2)) Filter.atTop (nhds (∫ (x : ℝ) in Set.Ioi 0, rexp (-x ^ 2) ∂volume))
    have g : ∫ x in Set.Ioi 0, exp (-x^2) = √π/2 := by simpa using integral_gaussian_Ioi 1
    have := integral_Ioi_of_hasDerivAt_of_tendsto' (fun r _ => ?_) (I 0) (T.const_mul (exp (k^2*t^2/4) * t))
    --> this : ∫ (x : ℝ) in Set.Ioi 0, x ^ 0 * rexp (-k * x - x ^ 2 / t ^ 2) = rexp (k ^ 2 * t ^ 2 / 4) * t * ∫ (x : ℝ) in Set.Ioi 0, rexp (-x ^ 2) ∂volume - rexp (k ^ 2 * t ^ 2 / 4) * t * ∫ (x : ℝ) in 0..0 / t + k * t / 2, rexp (-x ^ 2)
    · refine this.trans ?_; rw [rmom, mrec, g]; simp [sqrt_sq ht.le, erf]; field_simp
    --> r : ℝ;  x✝ : r ∈ Set.Ici 0
    --> ⊢ HasDerivAt (fun x => rexp (k ^ 2 * t ^ 2 / 4) * t * ∫ (x : ℝ) in 0..x / t + k * t / 2, rexp (-x ^ 2)) (r ^ 0 * rexp (-k * r - r ^ 2 / t ^ 2)) r
    refine (((Continuous.integral_hasStrictDerivAt (f := fun x : ℝ => exp (-x^2)) (by fun_prop) 0 _).hasDerivAt.comp r (((hasDerivAt_id' r).div_const t).add_const (k*t/2))).const_mul _).congr_deriv ?_
    --> ⊢ rexp (k ^ 2 * t ^ 2 / 4) * t * (rexp (-(r / t + k * t / 2) ^ 2) * (1 / t)) = r ^ 0 * rexp (-k * r - r ^ 2 / t ^ 2)
    rw [show -k*r - r^2/t^2 = k^2*t^2/4 + -(r/t+k*t/2)^2 by field_simp; ring, exp_add]; /-> ⊢ … = r ^ 0 * (rexp (k ^ 2 * t ^ 2 / 4) * rexp (-(r / t + k * t / 2) ^ 2)) -/ field_simp
  change M n = _
  --> ⊢ M n = rmom n k s
  induction n using Nat.twoStepInduction with
  --> ⊢ M 0 = rmom 0 k s
  | zero => exact z
  --> ⊢ M 1 = rmom 1 k s
  | one => rw [R 0, rmom, mrec]; /-> ⊢ s / 2 * (0 ^ 0 + ↑0 * M (0 - 1) - k * M 0) = if 1 = 0 then rexp (k ^ 2 * s / 4) * √s * (√π / 2 * (1 - erf (k * √s / 2))) else s / 2 * ((if 1 = 1 then 1 else ↑(1 - 1) * mrec (1 - 2) k s (rexp (k ^ 2 * s / 4) * √s * (√π / 2 * (1 - erf (k * √s / 2))))) - k * mrec (1 - 1) k s (rexp (k ^ 2 * s / 4) * √s * (√π / 2 * (1 - erf (k * √s / 2))))) -/ simp [z, rmom]
  --> a : M n = rmom n k s;  b : M (n + 1) = rmom (n + 1) k s  ⊢ M (n + 2) = rmom (n + 2) k s
  | more n a b => rw [R, rmom, mrec]; /-> ⊢ s / 2 * (0 ^ (n + 1) + ↑(n + 1) * M (n + 1 - 1) - k * M (n + 1)) = if n + 2 = 0 then rexp (k ^ 2 * s / 4) * √s * (√π / 2 * (1 - erf (k * √s / 2))) else s / 2 * ((if n + 2 = 1 then 1 else ↑(n + 2 - 1) * mrec (n + 2 - 2) k s (rexp (k ^ 2 * s / 4) * √s * (√π / 2 * (1 - erf (k * √s / 2))))) - k * mrec (n + 2 - 1) k s (rexp (k ^ 2 * s / 4) * √s * (√π / 2 * (1 - erf (k * √s / 2))))) -/ simp [a, b, rmom]
theorem YG_th {c} (hc : c < 9) (s e x) : ‖x‖^e * YG c s 0 x = timesHarmonic (fun r => r^hl c * (r^(e:ℕ) * hk s (r^2))) (hl c) (hm c) x := by
  rw [timesHarmonic_pow_mul (hm_mem c hc)]; simp [YG, GG]; /-> ⊢ ‖x‖ ^ e * (solidHarmonic (hl c) (hm c) x * hk s (‖x‖ ^ 2)) = ‖x‖ ^ e * hk s (‖x‖ ^ 2) * solidHarmonic (hl c) (hm c) x -/ ring
theorem hk0 (s d) : hk s d = hk s 0 * exp (-d/s) := by simp [hk]; ring
theorem yg_eq {c d s t} (e : ℕ) (hc : c < 9) (hd : d < 9) (hs : 0 < s) (ht : 0 < t) (y) :
    wp (fun x => ‖x-y‖^e) (YG c s y) (YG d t y) = yg e c d s t := by
  simp only [wp, YG_shift _ _ y]
  --> ⊢ ∫ (x : Space), ‖x - y‖ ^ e * (YG c s 0 (x - y) * YG d t 0 (x - y)) = yg e c d s t
  rw [integral_sub_right_eq_self (fun x => ‖x‖^e * (YG c s 0 x * YG d t 0 x))]
  --> ⊢ ∫ (x : Space), ‖x‖ ^ e * (YG c s 0 x * YG d t 0 x) ∂volume = yg e c d s t
  have i : Integrable fun x => ‖x‖^e * (YG c s 0 x * YG d t 0 x) := by
    have := @YG_r c s 0 hs; have := @YG_r d t 0 ht; /-> this✝ : Rapid (YG c s 0);  this : Rapid (YG d t 0) -/ fun_prop
  have E (x) : ‖x‖^e * (YG c s 0 x * YG d t 0 x) = (‖x‖^e * YG c s 0 x) * (‖x‖^0 * YG d t 0 x) := by ring
  simp only [E] at i ⊢; simp only [YG_th hc, YG_th hd] at i ⊢
  --> i : Integrable (fun x => timesHarmonic (fun r => r ^ hl c * (r ^ e * hk s (r ^ 2))) (hl c) (hm c) x * timesHarmonic (fun r => r ^ hl d * (r ^ 0 * hk t (r ^ 2))) (hl d) (hm d) x) volume
  --> ⊢ ∫ (x : Space), timesHarmonic (fun r => r ^ hl c * (r ^ e * hk s (r ^ 2))) (hl c) (hm c) x * timesHarmonic (fun r => r ^ hl d * (r ^ 0 * hk t (r ^ 2))) (hl d) (hm d) x ∂volume = yg e c d s t
  rw [integral_timesHarmonic_mul_timesHarmonic (hm_mem c hc) (hm_mem d hd) i]; simp only [hm_inj hc hd, yg]
  --> ⊢ (if c = d then ∫ (r : ℝ) in Set.Ioi 0, r ^ 2 * (r ^ hl c * (r ^ e * hk s (r ^ 2)) * (r ^ hl d * (r ^ 0 * hk t (r ^ 2)))) else 0) = if c = d then hk s 0 * hk t 0 * rmom (2 + e + 2 * hl c) 0 (s * t / (s + t)) else 0
  split_ifs with h; swap; /-> h : ¬c = d  ⊢ 0 = 0 -/ rfl
  --> h : c = d
  --> ⊢ ∫ (r : ℝ) in Set.Ioi 0, r ^ 2 * (r ^ hl c * (r ^ e * hk s (r ^ 2)) * (r ^ hl d * (r ^ 0 * hk t (r ^ 2)))) = hk s 0 * hk t 0 * rmom (2 + e + 2 * hl c) 0 (s * t / (s + t))
  subst h; rw [← (rmom_eq le_rfl (by positivity) _).2, ← integral_const_mul]; congr 1; ext r
  --> hd : c < 9
  --> E : ∀ (x : Space), ‖x‖ ^ e * (YG c s 0 x * YG c t 0 x) = ‖x‖ ^ e * YG c s 0 x * (‖x‖ ^ 0 * YG c t 0 x)
  --> i : Integrable (fun x => … * timesHarmonic (fun r => r ^ hl c * (r ^ 0 * hk t (r ^ 2))) (hl c) (hm c) x) volume
  --> r : ℝ
  --> ⊢ r ^ 2 * (r ^ hl c * (r ^ e * hk s (r ^ 2)) * (r ^ hl c * (r ^ 0 * hk t (r ^ 2)))) = hk s 0 * hk t 0 * (r ^ (2 + e + 2 * hl c) * rexp (-0 * r - r ^ 2 / (s * t / (s + t))))
  rw [hk0 s (r^2), hk0 t (r^2), show -0*r - r^2/(s*t/(s+t)) = -r^2/s + -r^2/t by field_simp; ring, exp_add]; /-> ⊢ r ^ 2 * (r ^ hl c * (r ^ e * (hk s 0 * rexp (-r ^ 2 / s))) * (r ^ hl c * (r ^ 0 * (hk t 0 * rexp (-r ^ 2 / t))))) = hk s 0 * hk t 0 * (r ^ (2 + e + 2 * hl c) * (rexp (-r ^ 2 / s) * rexp (-r ^ 2 / t))) -/ ring
theorem shell_mem {c} (hc : c < 9) {j n} : (hl c, hm c, j) ∈ hydrogenShells n ↔ j + hl c < n := by
  have := hm_mem c hc; simp [hydrogenShells] at *; /-> this : -↑(hl c) ≤ hm c ∧ hm c ≤ ↑(hl c)  ⊢ (hl c < n ∧ (-↑n ≤ hm c ∧ hm c ≤ ↑n) ∧ j < n) ∧ (hm c).natAbs ≤ hl c ∧ j + hl c < n ↔ j + hl c < n -/ omega
theorem ys_eq {c d s k} (j) (hc : c < 9) (hd : d < 9) (hs : 0 < s) (h : 0 < k) :
    ip (YG c s 0) (sturmian k (hl d, hm d, j)) = ys k c s d j := by
  have i : Integrable fun x => YG c s 0 x * sturmian k (hl d, hm d, j) x := by
    have := @YG_r c s 0 hs; have := trial_sturmian h ((shell_mem hd (j := j)).2 (Nat.lt_succ_self _)); /-> this✝ : Rapid (YG c s 0);  this : Trial (sturmian k (hl d, hm d, j)) -/ fun_prop
  have E := YG_th hc s 0; simp only [pow_zero, one_mul] at E
  --> E : ∀ (x : Space), YG c s 0 x = timesHarmonic (fun r => r ^ hl c * hk s (r ^ 2)) (hl c) (hm c) x
  simp only [ip, E, sturmian] at i ⊢
  --> i : Integrable (fun x => timesHarmonic (fun r => r ^ hl c * hk s (r ^ 2)) (hl c) (hm c) x * timesHarmonic (radialSturmian k (hl d) j) (hl d) (hm d) x) volume
  --> ⊢ ∫ (x : Space), timesHarmonic (fun r => r ^ hl c * hk s (r ^ 2)) (hl c) (hm c) x * timesHarmonic (radialSturmian k (hl d) j) (hl d) (hm d) x = ys k c s d j
  rw [integral_timesHarmonic_mul_timesHarmonic (hm_mem c hc) (hm_mem d hd) i]; simp only [hm_inj hc hd, ys]
  --> ⊢ (if c = d then ∫ (r : ℝ) in Set.Ioi 0, r ^ 2 * (r ^ hl c * hk s (r ^ 2) * radialSturmian k (hl d) j r) else 0) = if c = d then hk s 0 * (2 * k) ^ (hl c + 1) * √(↑j.factorial / ↑(j + 2 * hl c + 1).factorial) * ∑ i ∈ range (j + 1), (-1) ^ i * ↑((j + (2 * hl c + 1)).choose (i + (2 * hl c + 1))) / ↑i.factorial * (2 * k) ^ i * rmom (2 + 2 * hl c + i) k s else 0
  split_ifs with e; swap; /-> e : ¬c = d  ⊢ 0 = 0 -/ rfl
  --> e : c = d
  --> ⊢ ∫ (r : ℝ) in Set.Ioi 0, r ^ 2 * (r ^ hl c * hk s (r ^ 2) * radialSturmian k (hl d) j r) = hk s 0 * (2 * k) ^ (hl c + 1) * √(↑j.factorial / ↑(j + 2 * hl c + 1).factorial) * ∑ i ∈ range (j + 1), (-1) ^ i * ↑((j + (2 * hl c + 1)).choose (i + (2 * hl c + 1))) / ↑i.factorial * (2 * k) ^ i * rmom (2 + 2 * hl c + i) k s
  subst e; simp only [← (rmom_eq h.le hs _).2, ← integral_const_mul]
  --> hd : c < 9
  --> i : Integrable (fun x => … * timesHarmonic (radialSturmian k (hl c) j) (hl c) (hm c) x) volume
  --> ⊢ ∫ (r : ℝ) in Set.Ioi 0, r ^ 2 * (r ^ hl c * hk s (r ^ 2) * radialSturmian k (hl c) j r) = … * ∑ x ∈ range (j + 1), ∫ (a : ℝ) in Set.Ioi 0, (-1) ^ x * ↑((j + (2 * hl c + 1)).choose (x + (2 * hl c + 1))) / ↑x.factorial * (2 * k) ^ x * (a ^ (2 + 2 * hl c + x) * rexp (-k * a - a ^ 2 / s))
  rw [← integral_finsetSum _ fun _ _ => (rmom_eq h.le hs _).1.const_mul _, ← integral_const_mul]; congr 1; ext r
  --> r : ℝ
  --> ⊢ … = … * ∑ i ∈ range (j + 1), (-1) ^ i * ↑((j + (2 * hl c + 1)).choose (i + (2 * hl c + 1))) / ↑i.factorial * (2 * k) ^ i * (r ^ (2 + 2 * hl c + i) * rexp (-k * r - r ^ 2 / s))
  simp only [hk0 s (r^2), radialSturmian, laguerre, mul_sum, sum_mul, sub_eq_add_neg, exp_add, neg_div]
  --> ⊢ ∑ i ∈ range (j + 1), r ^ 2 * (r ^ hl c * (hk s 0 * rexp (-(r ^ 2 / s))) * ((2 * k) ^ (hl c + 1) * … * (r ^ hl c * (… * (2 * k * r) ^ i) * rexp (-k * r)))) = ∑ i ∈ range (j + 1), hk s 0 * (2 * k) ^ (hl c + 1) * √(↑j.factorial / ↑(j + 2 * hl c + 1).factorial) * ((-1) ^ i * ↑((j + (2 * hl c + 1)).choose (i + (2 * hl c + 1))) / ↑i.factorial * (2 * k) ^ i * (r ^ (2 + 2 * hl c + i) * (rexp (-k * r) * rexp (-(r ^ 2 / s)))))
  exact sc fun i _ => by ring_nf
theorem ys_zero {c s k J q} (hc : c < 9) (hs : 0 < s) (h : 0 < k) (hq : q ∈ hydrogenShells J) (l : ¬ q.1 < 3) : ip (YG c s 0) (sturmian k q) = 0 := by
  have i : Integrable fun x => YG c s 0 x * sturmian k q x := by
    have := @YG_r c s 0 hs; have := trial_sturmian h hq; /-> this✝ : Rapid (YG c s 0);  this : Trial (sturmian k q) -/ fun_prop
  have E := YG_th hc s 0; simp only [pow_zero, one_mul] at E
  --> E : ∀ (x : Space), YG c s 0 x = timesHarmonic (fun r => r ^ hl c * hk s (r ^ 2)) (hl c) (hm c) x
  simp only [ip, E, sturmian] at i ⊢
  --> i : Integrable (fun x => timesHarmonic (fun r => r ^ hl c * hk s (r ^ 2)) (hl c) (hm c) x * timesHarmonic (radialSturmian k q.1 q.2.2) q.1 q.2.1 x) volume
  --> ⊢ ∫ (x : Space), timesHarmonic (fun r => r ^ hl c * hk s (r ^ 2)) (hl c) (hm c) x * timesHarmonic (radialSturmian k q.1 q.2.2) q.1 q.2.1 x = 0
  rw [integral_timesHarmonic_mul_timesHarmonic (hm_mem c hc) (by simp [hydrogenShells] at hq ⊢; omega) i, if_neg]
  --> ⊢ ¬(hl c = q.1 ∧ hm c = q.2.1)
  unfold hl; /-> ⊢ ¬((if c = 0 then 0 else if c < 4 then 1 else 2) = q.1 ∧ hm c = q.2.1) -/ split_ifs <;> omega
theorem sturm {k ε : ℝ} {J n : ℕ} (h : 0 < k) (hε : 0 < ε) (hω : 0 < 2*k*ε*(J+1)-1) {f : ℕ → Fn} (hf : ∀ r < n, Rapid (f r))
    (h4 : 1 ≤ 8*k*ε) (ho : ∀ r < n, ∀ q ∈ hydrogenShells J, ¬ q.1 < 3 → ip (f r) (sturmian k q) = 0) {u} (hu : Test u) : ∃ c : ℕ → ℝ, ∀ x : ℕ → ℝ,
    ((∑ p ∈ range (9*J), ((2*k*ε*(J+1)-1) * c p + ∑ r ∈ range n, x r * ip (f r) (sturmian k (hl (p%9), hm (p%9), p/9)))^2)
      - wp (fun x => ‖x-0‖^1) (lc n x f) (lc n x f)) / (2*k*ε*(J+1)-1) - ∑ r ∈ range n, x r^2 - ∑ p ∈ range (9*J), 2*ε*k*((J - (hl (p%9) + p/9) : ℕ) : ℝ) * c p^2
      ≤ ε * kin u u + ε*k^2 * ip u u - wp (pole 0) u u + ∑ r ∈ range n, ip (f r) u^2 := by
  let Q (p : ℕ) : ℕ × ℤ × ℕ := (hl (p%9), hm (p%9), p/9)
  let C (q) := ∫ x, sturmian k q x / ‖x‖ * u x
  have m9 (p : ℕ) : p % 9 < 9 := by omega
  have inj : Function.Injective Q := fun p q e => by
    --> p q : ℕ;  e : Q p = Q q  ⊢ p = q
    simp only [Q, Prod.mk.injEq] at e; have := (hm_inj (m9 p) (m9 q)).1 ⟨e.1, e.2.1⟩; /-> e : hl (p % 9) = hl (q % 9) ∧ hm (p % 9) = hm (q % 9) ∧ p / 9 = q / 9;  this : p % 9 = q % 9 -/ omega
  refine ⟨fun p => C (Q p), fun x => ?_⟩
  --> x : ℕ → ℝ
  --> ⊢ (∑ p ∈ range (9 * J), ((2 * k * ε * (↑J + 1) - 1) * (fun p => C (Q p)) p + …) ^ 2 - …) / (2 * k * ε * (↑J + 1) - 1) - ∑ r ∈ range n, x r ^ 2 - ∑ p ∈ range (9 * J), … * (fun p => C (Q p)) p ^ 2 ≤ …
  set ω := 2*k*ε*(J+1)-1 with eω
  --> ⊢ (∑ p ∈ range (9 * J), (ω * (fun p => C (Q p)) p + …) ^ 2 - …) / ω - ∑ r ∈ range n, x r ^ 2 - … ≤ …
  have hF := lc_rapid (c := x) hf
  --> hF : Rapid (lc n x f)
  have e1 := ipB.l (c := x) hf hu.rapid
  --> e1 : ip (lc n x f) u = ∑ i ∈ range n, x i * ip (f i) u
  let L := (range (9*J)).image Q
  let H := (hydrogenShells J).filter fun q => ¬ q.1 < 3
  have l3 (c) : hl c < 3 := by unfold hl; /-> ⊢ (if c = 0 then 0 else if c < 4 then 1 else 2) < 3 -/ split_ifs <;> omega
  have mem : ∀ q ∈ L ∪ H, q ∈ hydrogenShells (J+3) := by
    intro q hq; rcases mem_union.1 hq with a | a
    --> q : ℕ × ℤ × ℕ;  hq : q ∈ L ∪ H;  a : q ∈ L
    · obtain ⟨p, hp, rfl⟩ := mem_image.1 a; /-> p : ℕ;  hp : p ∈ range (9 * J);  hq : Q p ∈ L ∪ H;  a : Q p ∈ L  ⊢ Q p ∈ hydrogenShells (J + 3) -/ exact (shell_mem (m9 p)).2 (by have := l3 (p%9); have := mem_range.1 hp; /-> this✝ : hl (p % 9) < 3;  this : p < 9 * J  ⊢ p / 9 + hl (p % 9) < J + 3 -/ omega)
    --> q : ℕ × ℤ × ℕ;  hq : q ∈ L ∪ H;  a : q ∈ H
    · simp [H, hydrogenShells] at a ⊢; /-> a : ((q.1 < J ∧ (-↑J ≤ q.2.1 ∧ q.2.1 ≤ ↑J) ∧ q.2.2 < J) ∧ q.2.1.natAbs ≤ q.1 ∧ q.2.2 + q.1 < J) ∧ 3 ≤ q.1  ⊢ (q.1 < J + 3 ∧ (-3 ≤ q.2.1 + ↑J ∧ q.2.1 ≤ ↑J + 3) ∧ q.2.2 < J + 3) ∧ q.2.1.natAbs ≤ q.1 ∧ q.2.2 + q.1 < J + 3 -/ omega
  have e2 (p) := ipB.l (c := x) hf (trial_sturmian h ((shell_mem (m9 p) (j := p/9)).2 (Nat.lt_succ_self _))).rapid
  --> e2 : ∀ (p : ℕ), ip (lc n x f) (sturmian k (hl (p % 9), hm (p % 9), p / 9)) = ∑ i ∈ range n, x i * ip (f i) (sturmian k (hl (p % 9), hm (p % 9), p / 9))
  simp only [← e2]
  --> ⊢ (∑ x_1 ∈ range (9 * J), (ω * C (Q x_1) + ip (lc n x f) (sturmian k (hl (x_1 % 9), hm (x_1 % 9), x_1 / 9))) ^ 2 - …) / ω - ∑ r ∈ range n, x r ^ 2 - ∑ x ∈ range (9 * J), 2 * ε * k * ↑(J - (hl (x % 9) + x / 9)) * C (Q x) ^ 2 ≤ …
  have e3 (q) (a : q ∈ hydrogenShells J) (b : ¬ q.1 < 3) : ip (lc n x f) (sturmian k q) = 0 := by
    rw [ipB.l hf (trial_sturmian h a).rapid]; /-> ⊢ ∑ i ∈ range n, x i * ip (f i) (sturmian k q) = 0 -/ exact sum_eq_zero fun r hr => by rw [ho r (mem_range.1 hr) q a b, mul_zero]
  generalize lc n x f = F at *
  --> F : Space → ℝ;  hF : Rapid F;  e1 : ip F u = ∑ i ∈ range n, x i * ip (f i) u
  --> e2 : ∀ (p : ℕ), ip F … = …;  e3 : ∀ q ∈ hydrogenShells J, ¬q.1 < 3 → ip F (sturmian k q) = 0
  --> ⊢ (∑ x ∈ range (9 * J), (ω * C (Q x) + ip F (sturmian k (hl (x % 9), hm (x % 9), x / 9))) ^ 2 - wp (fun x => ‖x - 0‖ ^ 1) F F) / ω - ∑ r ∈ range n, x r ^ 2 - … ≤ …
  have tr (q hq) := (trial_sturmian h (mem q hq)).rapid
  --> tr : ∀ q ∈ L ∪ H, Rapid (sturmian k q)
  have dv (a b : ℝ) (x : Space) : a / √‖x‖ * (b / √‖x‖) = a / ‖x‖ * b := by rw [div_mul_div_comm, mul_self_sqrt (norm_nonneg _)]; /-> ⊢ a * b / ‖x‖ = a / ‖x‖ * b -/ ring
  have ml {g : Fn} (hg : Rapid g) : MemLp (fun x => g x / √‖x‖) 2 := by
    have := hg.measurable
    --> this : Measurable g
    rw [memLp_two_iff_integrable_sq (Measurable.aestronglyMeasurable (by fun_prop))]; simp only [sq, dv]; /-> ⊢ Integrable (fun x => g x / ‖x‖ * g x) volume -/ fun_prop
  have B := QM.bessel (μ := volume) (u := fun q x => sturmian k q x / √‖x‖) (L ∪ H) (fun q hq => ml (tr q hq))
    (fun p hp q hq => by simp only [dv]; exact sturmian_orthonormal h (mem p hp) (mem q hq)) (ml (g := fun x => ω * u x + ‖x‖ * F x) (by fun_prop))
  --> B : ∑ i ∈ L ∪ H, (∫ (x : Space), sturmian k i x / √‖x‖ * ((ω * u x + ‖x‖ * F x) / √‖x‖)) ^ 2 ≤ ∫ (x : Space), ((ω * u x + ‖x‖ * F x) / √‖x‖) ^ 2
  have b1 : ∀ q ∈ L ∪ H, (∫ x, sturmian k q x / √‖x‖ * ((ω * u x + ‖x‖ * F x) / √‖x‖))^2 = (ω * C q + ip F (sturmian k q))^2 := by
    intro q hq; have := tr q hq; congr 1
    --> q : ℕ × ℤ × ℕ;  hq : q ∈ L ∪ H;  this : Rapid (sturmian k q)
    --> ⊢ ∫ (x : Space), sturmian k q x / √‖x‖ * ((ω * u x + ‖x‖ * F x) / √‖x‖) = ω * C q + ip F (sturmian k q)
    simp only [dv, C, ip, ← integral_const_mul]; rw [← integral_add (by fun_prop) (by fun_prop)]
    --> ⊢ ∫ (x : Space), sturmian k q x / ‖x‖ * (ω * u x + ‖x‖ * F x) = ∫ (a : Space), ω * (sturmian k q a / ‖a‖ * u a) + F a * sturmian k q a
    apply integral_congr_ae; filter_upwards [volume.ae_ne (0 : Space)] with x hx; have := norm_pos_iff.2 hx; /-> e1 : ip F u = ∑ i ∈ range n, x✝ i * ip (f i) u;  e2 : ∀ (p : ℕ), … = ∑ i ∈ range n, x✝ i * …;  x : Space;  hx : x ≠ 0;  this : 0 < ‖x‖  ⊢ sturmian k q x / ‖x‖ * (ω * u x + ‖x‖ * F x) = ω * (sturmian k q x / ‖x‖ * u x) + F x * sturmian k q x -/ field_simp
  have b2 : ∫ x, ((ω * u x + ‖x‖ * F x) / √‖x‖)^2 = ω^2 * wp (pole 0) u u + 2*ω * ip F u + wp (fun x => ‖x-0‖^1) F F := by
    simp only [sq, dv, wp, pole, ip, ← integral_const_mul, sub_zero]; rw [← integral_add (by fun_prop) (by fun_prop), ← integral_add (by fun_prop) (by fun_prop)]
    --> ⊢ ∫ (x : Space), (ω * u x + ‖x‖ * F x) / ‖x‖ * (ω * u x + ‖x‖ * F x) = ∫ (a : Space), ω * ω * (1 / ‖a‖ * (u a * u a)) + 2 * ω * (F a * u a) + ‖a‖ ^ 1 * (F a * F a)
    apply integral_congr_ae; filter_upwards [volume.ae_ne (0 : Space)] with x hx; have := norm_pos_iff.2 hx; field_simp; /-> e1 : ip F u = ∑ i ∈ range n, x✝ i * ip (f i) u;  e2 : ∀ (p : ℕ), … = ∑ i ∈ range n, x✝ i * …;  x : Space;  hx : x ≠ 0;  this : 0 < ‖x‖  ⊢ (ω * u x + ‖x‖ * F x) ^ 2 = ω * u x * (ω * u x + ‖x‖ * F x * 2) + ‖x‖ ^ 2 * F x ^ 2 -/ ring
  have b3 : ∑ q ∈ H, (ω * C q + ip F (sturmian k q))^2 = ω^2 * ∑ q ∈ H, C q^2 := by
    rw [mul_sum]; /-> ⊢ ∑ q ∈ H, (ω * C q + ip F (sturmian k q)) ^ 2 = ∑ i ∈ H, ω ^ 2 * C i ^ 2 -/ exact sum_congr rfl fun q hq => by rw [e3 q (mem_filter.1 hq).1 (mem_filter.1 hq).2]; /-> q : ℕ × ℤ × ℕ;  hq : q ∈ H  ⊢ (ω * C q + 0) ^ 2 = ω ^ 2 * C q ^ 2 -/ ring
  rw [sum_congr rfl b1, b2, sum_union (by
    --> B : ∑ x ∈ L ∪ H, (ω * C x + ip F (sturmian k x)) ^ 2 ≤ ω ^ 2 * wp (pole 0) u u + 2 * ω * ip F u + wp (fun x => ‖x - 0‖ ^ 1) F F
    --> ⊢ Disjoint L H
    rw [disjoint_left]; intro q a b; obtain ⟨p, _, rfl⟩ := mem_image.1 a; exact (mem_filter.1 b).2 (l3 _)), b3, sum_image inj.injOn] at B
  --> B : ∑ x ∈ range (9 * J), (ω * C (Q x) + ip F (sturmian k (Q x))) ^ 2 + ω ^ 2 * ∑ q ∈ H, C q ^ 2 ≤ ω ^ 2 * wp (pole 0) u u + 2 * ω * ip F u + wp (fun x => ‖x - 0‖ ^ 1) F F
  have S := sturmian_shells h 0 J hu
  --> S : (-(k ^ 2 / 2) * ∫ (x : Space), u x ^ 2) - ∑ q ∈ hydrogenShells J, k * (↑J - ↑q.1 - ↑q.2.2) * (∫ (x : Space), sturmian k q (x - 0) / ‖x - 0‖ * u x) ^ 2 ≤ form₁ (fun x => -(k * (↑J + 1)) / ‖x - 0‖) u u
  have fe : form₁ (fun x => -(k*(J+1))/‖x-0‖) u u = kin u u / 2 - k*(J+1) * wp (pole 0) u u := by
    rw [form₁_self (by fun_prop) hu.trial, kin_eq, sub_eq_add_neg (_/2), wp, ← integral_const_mul, ← integral_neg]; congr 2; ext x; simp only [pole]; /-> e1 : ip F u = ∑ i ∈ range n, x✝ i * ip (f i) u;  e2 : ∀ (p : ℕ), … = ∑ i ∈ range n, x✝ i * …;  x : Space  ⊢ -(k * (↑J + 1)) / ‖x - 0‖ * u x ^ 2 = -(k * (↑J + 1) * (1 / ‖x - 0‖ * (u x * u x))) -/ ring
  rw [fe, ← sum_filter_add_sum_filter_not _ (fun q => q.1 < 3), show ∫ x, u x^2 = ip u u by simp only [ip, sq]] at S
  --> S : -(k ^ 2 / 2) * ip u u - (∑ x ∈ hydrogenShells J with x.1 < 3, k * (↑J - ↑x.1 - ↑x.2.2) * (∫ (x_1 : Space), sturmian k x (x_1 - 0) / ‖x_1 - 0‖ * u x_1) ^ 2 + ∑ x ∈ hydrogenShells J with ¬x.1 < 3, k * (↑J - ↑x.1 - ↑x.2.2) * (∫ (x_1 : Space), sturmian k x (x_1 - 0) / ‖x_1 - 0‖ * u x_1) ^ 2) ≤ kin u u / 2 - k * (↑J + 1) * wp (pole 0) u u
  simp only [sub_zero] at S
  --> S : -(k ^ 2 / 2) * ip u u - (∑ x ∈ hydrogenShells J with x.1 < 3, k * (↑J - ↑x.1 - ↑x.2.2) * (∫ (x_1 : Space), sturmian k x x_1 / ‖x_1‖ * u x_1) ^ 2 + ∑ x ∈ hydrogenShells J with ¬x.1 < 3, k * (↑J - ↑x.1 - ↑x.2.2) * (∫ (x_1 : Space), sturmian k x x_1 / ‖x_1‖ * u x_1) ^ 2) ≤ …
  have s1 : 2*ε * ∑ q ∈ H, k*(J-q.1-q.2.2) * C q^2 ≤ ω * ∑ q ∈ H, C q^2 := by
    simp only [mul_sum, ← mul_assoc]; gcongr ∑ _ ∈ _, ?_ * _ with q hq
    --> q : ℕ × ℤ × ℕ;  hq : q ∈ H  ⊢ 2 * ε * k * (↑J - ↑q.1 - ↑q.2.2) ≤ ω
    have : (3:ℝ) ≤ q.1 + q.2.2 := by have := (mem_filter.1 hq).2; norm_cast; /-> this : ¬q.1 < 3  ⊢ 3 ≤ q.1 + q.2.2 -/ omega
    nlinarith [mul_le_mul_of_nonneg_left this (mul_pos h hε).le]
  have s2 : 2*ε * ∑ q ∈ (hydrogenShells J).filter (·.1 < 3), k*(J-q.1-q.2.2) * C q^2 ≤ ∑ q ∈ L, 2*ε*k*((J - (q.1+q.2.2) : ℕ) : ℝ) * C q^2 := by
    refine le_trans (le_of_eq ?_) (sum_le_sum_of_subset_of_nonneg (s := (hydrogenShells J).filter (·.1 < 3)) ?_ fun _ _ _ => by positivity)
    --> ⊢ … = ∑ i ∈ hydrogenShells J with i.1 < 3, 2 * ε * k * ↑(J - (i.1 + i.2.2)) * C i ^ 2
    · rw [mul_sum]; refine sum_congr rfl fun q hq => ?_
      --> q : ℕ × ℤ × ℕ;  hq : q ∈ {x ∈ hydrogenShells J | x.1 < 3}
      --> ⊢ 2 * ε * (k * (↑J - ↑q.1 - ↑q.2.2) * C q ^ 2) = 2 * ε * k * ↑(J - (q.1 + q.2.2)) * C q ^ 2
      rw [Nat.cast_sub (by simp [hydrogenShells] at hq; omega)]; push_cast; /-> ⊢ 2 * ε * (k * (↑J - ↑q.1 - ↑q.2.2) * C q ^ 2) = 2 * ε * k * (↑J - (↑q.1 + ↑q.2.2)) * C q ^ 2 -/ ring
    --> ⊢ {x ∈ hydrogenShells J | x.1 < 3} ⊆ L
    · rintro ⟨l, m, j⟩ hq
      --> l : ℕ;  m : ℤ;  j : ℕ;  hq : (l, m, j) ∈ {x ∈ hydrogenShells J | x.1 < 3}  ⊢ (l, m, j) ∈ L
      obtain ⟨a, b, c1, d⟩ : l < 3 ∧ j < J ∧ -l ≤ m ∧ m ≤ l := by simp [hydrogenShells] at hq; /-> hq : ((l < J ∧ (-↑J ≤ m ∧ m ≤ ↑J) ∧ j < J) ∧ m.natAbs ≤ l ∧ j + l < J) ∧ l < 3 -/ omega
      obtain ⟨c, c9, rfl, rfl⟩ : ∃ c < 9, hl c = l ∧ hm c = m := ⟨(m+l^2+l).toNat, by clear * - a c1 d; /-> ⊢ (m + ↑l ^ 2 + ↑l).toNat < 9 ∧ hl (m + ↑l ^ 2 + ↑l).toNat = l ∧ hm (m + ↑l ^ 2 + ↑l).toNat = m -/ interval_cases l <;> norm_num at c1 d <;> interval_cases m <;> decide⟩
      --> ⊢ (hl c, hm c, j) ∈ L
      exact mem_image.2 ⟨c+9*j, mem_range.2 (by omega), by simp only [Q, show (c+9*j)%9 = c by omega, show (c+9*j)/9 = j by omega]⟩
  rw [sum_image inj.injOn] at s2
  --> s2 : … ≤ ∑ x ∈ range (9 * J), 2 * ε * k * ↑(J - ((Q x).1 + (Q x).2.2)) * C (Q x) ^ 2
  have s3 : 2 * ip F u ≤ ∑ r ∈ range n, x r^2 + ∑ r ∈ range n, ip (f r) u^2 := by
    rw [e1, mul_sum, ← sum_add_distrib]; /-> ⊢ ∑ i ∈ range n, 2 * (x i * ip (f i) u) ≤ ∑ x_1 ∈ range n, (x x_1 ^ 2 + ip (f x_1) u ^ 2) -/ exact sle fun r _ => by linarith [sq_nonneg (x r - ip (f r) u)]
  have s4 : (∑ p ∈ range (9*J), (ω * C (Q p) + ip F (sturmian k (Q p)))^2 - wp (fun x => ‖x-0‖^1) F F) / ω ≤ ω * wp (pole 0) u u + 2 * ip F u - ω * ∑ q ∈ H, C q^2 := by
    rw [div_le_iff₀ hω]; /-> ⊢ … - wp (fun x => ‖x - 0‖ ^ 1) F F ≤ (ω * wp (pole 0) u u + 2 * ip F u - ω * ∑ q ∈ H, C q ^ 2) * ω -/ linarith
  have S' := mul_le_mul_of_nonneg_left S hε.le
  --> S' : ε * (-(k ^ 2 / 2) * ip u u - (∑ x ∈ hydrogenShells J with x.1 < 3, k * (↑J - ↑x.1 - ↑x.2.2) * (∫ (x_1 : Space), sturmian k x x_1 / ‖x_1‖ * u x_1) ^ 2 + ∑ x ∈ hydrogenShells J with ¬x.1 < 3, k * (↑J - ↑x.1 - ↑x.2.2) * (∫ (x_1 : Space), sturmian k x x_1 / ‖x_1‖ * u x_1) ^ 2)) ≤ ε * (kin u u / 2 - k * (↑J + 1) * wp (pole 0) u u)
  have := congr($eω * wp (pole 0) u u)
  --> this : ω * wp (pole 0) u u = (2 * k * ε * (↑J + 1) - 1) * wp (pole 0) u u
  simp only [C, Q, H] at s1 s2 s4 ⊢
  --> s1 : 2 * ε * ∑ x ∈ hydrogenShells J with ¬x.1 < 3, k * (↑J - ↑x.1 - ↑x.2.2) * (∫ (x_1 : Space), sturmian k x x_1 / ‖x_1‖ * u x_1) ^ 2 ≤ ω * ∑ x ∈ hydrogenShells J with ¬x.1 < 3, (∫ (x_1 : Space), sturmian k x x_1 / ‖x_1‖ * u x_1) ^ 2
  --> s2 : 2 * ε * ∑ x ∈ hydrogenShells J with x.1 < 3, k * (↑J - ↑x.1 - ↑x.2.2) * (∫ (x_1 : Space), sturmian k x x_1 / ‖x_1‖ * u x_1) ^ 2 ≤ ∑ x ∈ range (9 * J), 2 * ε * k * ↑(J - (hl (x % 9) + x / 9)) * (∫ (x_1 : Space), sturmian k (hl (x % 9), hm (x % 9), x / 9) x_1 / ‖x_1‖ * u x_1) ^ 2
  --> s4 : (∑ x ∈ range (9 * J), ((ω * ∫ (x_1 : Space), sturmian k (hl (x % 9), hm (x % 9), x / 9) x_1 / ‖x_1‖ * u x_1) + ip F (sturmian k (hl (x % 9), hm (x % 9), x / 9))) ^ 2 - wp (fun x => ‖x - 0‖ ^ 1) F F) / ω ≤ ω * wp (pole 0) u u + 2 * ip F u - ω * ∑ x ∈ hydrogenShells J with ¬x.1 < 3, (∫ (x_1 : Space), sturmian k x x_1 / ‖x_1‖ * u x_1) ^ 2
  --> ⊢ (∑ x ∈ range (9 * J), ((ω * ∫ (x_1 : Space), sturmian k (hl (x % 9), hm (x % 9), x / 9) x_1 / ‖x_1‖ * u x_1) + …) ^ 2 - wp (fun x => ‖x - 0‖ ^ 1) F F) / ω - ∑ r ∈ range n, x r ^ 2 - ∑ x ∈ range (9 * J), … * (∫ (x_1 : Space), sturmian k (hl (x % 9), hm (x % 9), x / 9) x_1 / ‖x_1‖ * u x_1) ^ 2 ≤ …
  linarith
end
end

-- Module SP
def SP.Facts : Prop :=
  (((0 : ℕ) < (Numerics.«spn»)) ∧ (((Numerics.«spp» (0 : ℕ)) ≤ (0.12 : ℝ)) ∧ ((6.2 : ℝ) ≤ (Numerics.«spp» (Numerics.«spn»))))) ∧
  (∀ «i» : ℕ, «i» < (Numerics.«spn») → (((0 : ℝ) < (Numerics.«spp» «i»)) ∧ (((0 : ℕ) < (Numerics.«spk» «i»)) ∧ (((0 : ℝ) ≤ (Numerics.«spt» «i»)) ∧ ((((Numerics.«spg» «i») - (Real.exp ((-((Numerics.«spp» («i» + (1 : ℕ))) ^ (2 : ℕ))) / (8 : ℝ)))) ≤ ((0.5 : ℝ) * ((Numerics.«spp» («i» + (1 : ℕ))) - (Numerics.«spp» «i»)))) ∧ (∀ «k» : ℕ, «k» < ((Numerics.«spk» «i») + (1 : ℕ)) → ((Numerics.«spd» «i» (((Nat.cast «k» : ℝ) / (Nat.cast (Numerics.«spk» «i») : ℝ)) - (0.5 : ℝ))) ≤ ((Numerics.«spt» «i») ^ (2 : ℕ))))))))) ∧
  True
section
noncomputable section
open MeasureTheory QM Real Finset Numerics
set_option maxHeartbeats 500000
theorem lam_nn {y} (h : |y| ≤ 1/2) (j) : 0 ≤ lam j y := by
  unfold lam; /-> ⊢ 0 ≤ if j = 0 then (1 / 2 - y) ^ 2 / 2 else if j = 1 then 3 / 4 - y ^ 2 else (1 / 2 + y) ^ 2 / 2 -/ split_ifs <;> first | positivity | nlinarith [abs_le.1 h]
theorem lam_sum (y) : ∑ j ∈ range 3, lam j y = 1 := by simp [sum_range_succ, lam]; /-> ⊢ (2⁻¹ - y) ^ 2 / 2 + (3 / 4 - y ^ 2) + (2⁻¹ + y) ^ 2 / 2 = 1 -/ ring
def cis (x : ℝ) : ℂ := Complex.exp (x * Complex.I)
theorem cis_norm (x) : ‖cis x‖ = 1 := Complex.norm_exp_ofReal_mul_I _
theorem cis_add (x y) : cis (x+y) = cis x * cis y := by simp [cis, add_mul, Complex.exp_add]
theorem cis_lip (x y) : ‖cis x - cis y‖ ≤ |x - y| := by
  rw [show cis x - cis y = (cis (x-y) - 1) * cis y by rw [sub_mul, ← cis_add]; simp, norm_mul, cis_norm, mul_one, cis, mul_comm]
  --> ⊢ ‖Complex.exp (Complex.I * ↑(x - y)) - 1‖ ≤ |x - y|
  exact Real.norm_exp_I_mul_ofReal_sub_one_le
def sym1 (p y : ℝ) : ℂ := ∑ j ∈ range 3, lam j y * cis (p * (j - 1 - y))
theorem lam_le {y} (h : |y| ≤ 1/2) {z : ℕ → ℂ} {b : ℕ → ℝ} (H : ∀ j < 3, ‖z j‖ ≤ b j) : ‖∑ j ∈ range 3, lam j y * z j‖ ≤ ∑ j ∈ range 3, lam j y * b j :=
  norm_sum_le_of_le _ fun j hj => by rw [norm_mul, Complex.norm_of_nonneg (lam_nn h j)]; /-> ⊢ lam j y * ‖z j‖ ≤ lam j y * b j -/ exact mul_le_mul_of_nonneg_left (H j (mem_range.1 hj)) (lam_nn h j)
theorem sym1_le {y} (h : |y| ≤ 1/2) (p) : ‖sym1 p y‖ ≤ 1 := (lam_le h fun _ _ => (cis_norm _).le).trans (by simp [lam_sum])
theorem off_le {y : ℝ} (h : |y| ≤ 1/2) {j : ℕ} (hj : j < 3) : |j - 1 - y| ≤ 3/2 := by
  rw [abs_le] at *; /-> h : -(1 / 2) ≤ y ∧ y ≤ 1 / 2  ⊢ -(3 / 2) ≤ ↑j - 1 - y ∧ ↑j - 1 - y ≤ 3 / 2 -/ interval_cases j <;> constructor <;> push_cast <;> linarith
theorem g8_le (p : ℝ) : ‖(exp (-p^2/8) : ℂ)‖ ≤ 1 := by
  rw [Complex.norm_of_nonneg (exp_pos _).le, exp_le_one_iff]; /-> ⊢ -p ^ 2 / 8 ≤ 0 -/ nlinarith
theorem sym1_pos (F : SP.Facts) {p y} (h : |y| ≤ 1/2) (hp : 0 ≤ p) : ‖sym1 p y - exp (-p^2/8)‖ ≤ 0.0013*p + 0.0096*p^3 := by
  obtain ⟨⟨n0, p0, p1⟩, F, -⟩ := F
  --> n0 : 0 < spn;  p0 : spp 0 ≤ 0.12;  p1 : 6.2 ≤ spp spn
  --> F : ∀ i < spn, 0 < spp i ∧ 0 < spk i ∧ 0 ≤ spt i ∧ spg i - rexp (-spp (i + 1) ^ 2 / 8) ≤ 0.5 * (spp (i + 1) - spp i) ∧ ∀ k < spk i + 1, spd i (↑k / ↑(spk i) - 0.5) ≤ spt i ^ 2
  rcases le_total p 0.12 with a | a
  --> a : p ≤ 0.12
  · have t := lam_le h (z := fun j => cis (p*(j-1-y)) - ∑ m ∈ range 3, ((p*(j-1-y) : ℝ) * Complex.I)^m / m.factorial) (b := fun j => p^3/3 * (j-1-y)^2) fun j hj => by
      --> j : ℕ;  hj : j < 3
      --> ⊢ ‖cis (p * (↑j - 1 - y)) - ∑ m ∈ range 3, (↑(p * (↑j - 1 - y)) * Complex.I) ^ m / ↑m.factorial‖ ≤ p ^ 3 / 3 * (↑j - 1 - y) ^ 2
      have o := off_le h hj
      --> o : |↑j - 1 - y| ≤ 3 / 2
      have e : ‖((p*(j-1-y) : ℝ) : ℂ) * Complex.I‖ = p * |j-1-y| := by rw [norm_mul, Complex.norm_real]; /-> ⊢ ‖p * (↑j - 1 - y)‖ * ‖Complex.I‖ = p * |↑j - 1 - y| -/ simp [abs_of_nonneg hp]
      refine (Complex.exp_bound (by rw [e]; nlinarith) (by norm_num)).trans ?_
      --> ⊢ ‖↑(p * (↑j - 1 - y)) * Complex.I‖ ^ 3 * (↑(Nat.succ 3) * (↑(Nat.factorial 3) * ↑3)⁻¹) ≤ p ^ 3 / 3 * (↑j - 1 - y) ^ 2
      rw [e, ← sq_abs (_ - y)]; norm_num [Nat.factorial]
      --> ⊢ (p * |↑j - 1 - y|) ^ 3 * (2 / 9) ≤ p ^ 3 / 3 * (↑j - 1 - y) ^ 2
      nlinarith [mul_le_mul_of_nonneg_left o (show 0 ≤ p^3 * |j-1-y|^2 by positivity), congr(p^3 * $(sq_abs ((j:ℝ)-1-y)))]
    --> t : ‖∑ j ∈ range 3, ↑(lam j y) * (cis (p * (↑j - 1 - y)) - ∑ m ∈ range 3, (↑(p * (↑j - 1 - y)) * Complex.I) ^ m / ↑m.factorial)‖ ≤ ∑ j ∈ range 3, lam j y * (p ^ 3 / 3 * (↑j - 1 - y) ^ 2)
    have t' : ‖sym1 p y - (1 - p^2/8 : ℝ)‖ ≤ p^3/12 := by
      convert t using 1
      --> ⊢ ‖sym1 p y - ↑(1 - p ^ 2 / 8)‖ = ‖∑ j ∈ range 3, ↑(lam j y) * (cis (p * (↑j - 1 - y)) - ∑ m ∈ range 3, (↑(p * (↑j - 1 - y)) * Complex.I) ^ m / ↑m.factorial)‖
      · congr 1; simp [sym1, sum_range_succ, lam, mul_pow]; ring
      --> ⊢ p ^ 3 / 12 = ∑ j ∈ range 3, lam j y * (p ^ 3 / 3 * (↑j - 1 - y) ^ 2)
      · simp [sum_range_succ, lam]; /-> ⊢ p ^ 3 / 12 = (2⁻¹ - y) ^ 2 / 2 * (p ^ 3 / 3 * (-1 - y) ^ 2) + (3 / 4 - y ^ 2) * (p ^ 3 / 3 * y ^ 2) + (2⁻¹ + y) ^ 2 / 2 * (p ^ 3 / 3 * (2 - 1 - y) ^ 2) -/ ring
    have g := abs_exp_sub_one_sub_id_le (x := -p^2/8) (by rw [abs_le]; /-> ⊢ -1 ≤ -p ^ 2 / 8 ∧ -p ^ 2 / 8 ≤ 1 -/ constructor <;> nlinarith)
    --> g : |rexp (-p ^ 2 / 8) - 1 - -p ^ 2 / 8| ≤ (-p ^ 2 / 8) ^ 2
    have := norm_sub_le_norm_sub_add_norm_sub (sym1 p y) (1 - p^2/8 : ℝ) (exp (-p^2/8))
    --> this : ‖sym1 p y - ↑(rexp (-p ^ 2 / 8))‖ ≤ ‖sym1 p y - ↑(1 - p ^ 2 / 8)‖ + ‖↑(1 - p ^ 2 / 8) - ↑(rexp (-p ^ 2 / 8))‖
    rw [← Complex.ofReal_sub, Complex.norm_real, norm_eq_abs, abs_sub_comm, show exp (-p^2/8) - (1-p^2/8) = exp (-p^2/8) - 1 - -p^2/8 by ring] at this
    --> this : ‖sym1 p y - ↑(rexp (-p ^ 2 / 8))‖ ≤ ‖sym1 p y - ↑(1 - p ^ 2 / 8)‖ + |rexp (-p ^ 2 / 8) - 1 - -p ^ 2 / 8|
    nlinarith [mul_le_mul_of_nonneg_left a hp, mul_le_mul_of_nonneg_left a (pow_nonneg hp 2), mul_le_mul_of_nonneg_left a (pow_nonneg hp 3)]
  --> a : 0.12 ≤ p
  rcases le_total 6.2 p with b | b
  --> b : 6.2 ≤ p
  · have := pow_le_pow_left₀ (by norm_num) b 3
    --> this : 6.2 ^ 3 ≤ p ^ 3
    linarith [norm_sub_le (sym1 p y) (exp (-p^2/8)), sym1_le h p, g8_le p]
  --> b : p ≤ 6.2
  obtain ⟨i, hi, l, r⟩ := exists_mesh_cell spp n0 (x := p) ⟨by linarith, by linarith⟩
  --> i : ℕ;  hi : i < spn;  l : spp i ≤ p;  r : p ≤ spp (i + 1)
  obtain ⟨q0, k0, t0, gl, G⟩ := F i (by simpa using hi)
  --> q0 : 0 < spp i;  k0 : 0 < spk i;  t0 : 0 ≤ spt i
  --> gl : spg i - rexp (-spp (i + 1) ^ 2 / 8) ≤ 0.5 * (spp (i + 1) - spp i)
  --> G : ∀ k < spk i + 1, spd i (↑k / ↑(spk i) - 0.5) ≤ spt i ^ 2
  have k0' : (0:ℝ) < spk i := by exact_mod_cast k0
  obtain ⟨k, hk, d⟩ : ∃ k < spk i + 1, |y - (k / spk i - 0.5)| ≤ 0.5 / spk i := by
    have := abs_le.1 h
    --> this : -(1 / 2) ≤ y ∧ y ≤ 1 / 2
    obtain ⟨k, hk, l, r⟩ := exists_mesh_cell (fun k : ℕ => (k / spk i - 0.5 - 0.5 / spk i : ℝ)) (Nat.succ_pos (spk i)) (x := y)
      (by have : (0:ℝ) < (spk i : ℝ)⁻¹ := by positivity
          --> ⊢ y ∈ Set.Icc (↑0 / ↑(spk i) - 0.5 - 0.5 / ↑(spk i)) (↑(spk i).succ / ↑(spk i) - 0.5 - 0.5 / ↑(spk i))
          have := mul_inv_cancel₀ k0'.ne'
          --> this : ↑(spk i) * (↑(spk i))⁻¹ = 1
          constructor <;> push_cast <;> simp only [div_eq_mul_inv _ (spk i : ℝ)] <;> linarith)
    --> k : ℕ;  hk : k < (spk i).succ;  l : ↑k / ↑(spk i) - 0.5 - 0.5 / ↑(spk i) ≤ y
    --> r : y ≤ ↑(k + 1) / ↑(spk i) - 0.5 - 0.5 / ↑(spk i)
    refine ⟨k, hk, abs_le.2 ?_⟩; push_cast at r; simp only [div_eq_mul_inv _ (spk i : ℝ)] at *; /-> G : ∀ k < spk i + 1, spd i (↑k * (↑(spk i))⁻¹ - 0.5) ≤ spt i ^ 2;  l : ↑k * (↑(spk i))⁻¹ - 0.5 - 0.5 * (↑(spk i))⁻¹ ≤ y;  r : y ≤ (↑k + 1) * (↑(spk i))⁻¹ - 0.5 - 0.5 * (↑(spk i))⁻¹  ⊢ -(0.5 * (↑(spk i))⁻¹) ≤ y - (↑k * (↑(spk i))⁻¹ - 0.5) ∧ y - (↑k * (↑(spk i))⁻¹ - 0.5) ≤ 0.5 * (↑(spk i))⁻¹ -/ constructor <;> linarith
  have G := G k (by simpa [Nat.lt_succ_iff] using hk)
  --> G : spd i (↑k / ↑(spk i) - 0.5) ≤ spt i ^ 2
  have hz : |(k / spk i - 0.5 : ℝ)| ≤ 1/2 := by
    have : (k / spk i : ℝ) ≤ 1 := (div_le_one k0').2 (by norm_cast; /-> ⊢ k ≤ spk i -/ omega)
    have : (0:ℝ) ≤ k / spk i := by positivity
    rw [abs_le]; /-> ⊢ -(1 / 2) ≤ ↑k / ↑(spk i) - 0.5 ∧ ↑k / ↑(spk i) - 0.5 ≤ 1 / 2 -/ constructor <;> linarith
  replace G : spd i (k / spk i - 0.5) ≤ spt i^2 := by convert G <;> norm_num
  generalize (k / spk i - 0.5 : ℝ) = z at *
  --> z : ℝ;  d : |y - z| ≤ 0.5 / ↑(spk i);  hz : |z| ≤ 1 / 2;  G : spd i z ≤ spt i ^ 2
  have A : ‖sym1 (spp i) z - spg i‖ ≤ spt i := by
    refine le_of_sq_le_sq (le_trans (le_of_eq ?_) G) t0
    --> ⊢ ‖sym1 (spp i) z - ↑(spg i)‖ ^ 2 = spd i z
    have : (sym1 (spp i) z - spg i) * cis (spp i * z) = ∑ j ∈ range 3, lam j z * cis (spp i * (j-1)) - spg i * cis (spp i * z) := by
      rw [sub_mul, sym1, sum_mul]; congr! 2; rw [mul_assoc, ← cis_add]; congr 2; /-> a✝ : x✝ ∈ range 3  ⊢ spp i * (↑x✝ - 1 - z) + spp i * z = spp i * (↑x✝ - 1) -/ ring
    rw [← mul_one ‖_‖, ← cis_norm (spp i * z), ← norm_mul, this, Complex.sq_norm, Complex.normSq_apply]
    --> ⊢ (∑ j ∈ range 3, ↑(lam j z) * cis (spp i * (↑j - 1)) - ↑(spg i) * cis (spp i * z)).re * (∑ j ∈ range 3, ↑(lam j z) * cis (spp i * (↑j - 1)) - ↑(spg i) * cis (spp i * z)).re + (∑ j ∈ range 3, ↑(lam j z) * cis (spp i * (↑j - 1)) - ↑(spg i) * cis (spp i * z)).im * (∑ j ∈ range 3, ↑(lam j z) * cis (spp i * (↑j - 1)) - ↑(spg i) * cis (spp i * z)).im = spd i z
    simp only [Complex.sub_re, Complex.sub_im, Complex.re_sum, Complex.im_sum, Complex.re_ofReal_mul, Complex.im_ofReal_mul, cis, Complex.exp_ofReal_mul_I_re, Complex.exp_ofReal_mul_I_im]
    --> ⊢ (∑ x ∈ range 3, lam x z * cos (spp i * (↑x - 1)) - spg i * cos (spp i * z)) * (∑ x ∈ range 3, lam x z * cos (spp i * (↑x - 1)) - spg i * cos (spp i * z)) + (∑ x ∈ range 3, lam x z * sin (spp i * (↑x - 1)) - spg i * sin (spp i * z)) * (∑ x ∈ range 3, lam x z * sin (spp i * (↑x - 1)) - spg i * sin (spp i * z)) = spd i z
    norm_num [sum_range_succ, lam, spd, spc, sps]; ring
  have B : ‖sym1 p y - sym1 (spp i) y‖ ≤ p - spp i := by
    simp only [sym1, ← sum_sub_distrib, ← mul_sub]
    --> ⊢ ‖∑ x ∈ range 3, ↑(lam x y) * (cis (p * (↑x - 1 - y)) - cis (spp i * (↑x - 1 - y)))‖ ≤ p - spp i
    refine (lam_le h (b := fun j => (p - spp i) * ((j-1-y)^2+3/4)) fun j hj => (cis_lip _ _).trans ?_).trans (le_of_eq ?_)
    --> j : ℕ;  hj : j < 3
    --> ⊢ |p * (↑j - 1 - y) - spp i * (↑j - 1 - y)| ≤ (p - spp i) * ((↑j - 1 - y) ^ 2 + 3 / 4)
    · rw [← sub_mul, abs_mul, abs_of_nonneg (sub_nonneg.2 l)]
      --> ⊢ (p - spp i) * |↑j - 1 - y| ≤ (p - spp i) * ((↑j - 1 - y) ^ 2 + 3 / 4)
      exact mul_le_mul_of_nonneg_left (by nlinarith [sq_abs ((j:ℝ)-1-y), sq_nonneg (|(j:ℝ)-1-y| - 1/2)]) (sub_nonneg.2 l)
    --> ⊢ ∑ j ∈ range 3, lam j y * ((p - spp i) * ((↑j - 1 - y) ^ 2 + 3 / 4)) = p - spp i
    · simp [sum_range_succ, lam]; /-> ⊢ (2⁻¹ - y) ^ 2 / 2 * ((p - spp i) * ((-1 - y) ^ 2 + 3 / 4)) + (3 / 4 - y ^ 2) * ((p - spp i) * (y ^ 2 + 3 / 4)) + (2⁻¹ + y) ^ 2 / 2 * ((p - spp i) * ((2 - 1 - y) ^ 2 + 3 / 4)) = p - spp i -/ ring
  have C : ‖sym1 (spp i) y - sym1 (spp i) z‖ ≤ 4 * spp i * |y - z| := by
    have c1 := lam_le h (z := fun j => cis (spp i * (j-1-y)) - cis (spp i * (j-1-z))) (b := fun _ => spp i * |y-z|) fun j _ =>
      (cis_lip _ _).trans (by rw [← mul_sub, sub_sub_sub_cancel_left, abs_mul, abs_of_pos q0, abs_sub_comm])
    --> c1 : ‖∑ j ∈ range 3, ↑(lam j y) * (cis (spp i * (↑j - 1 - y)) - cis (spp i * (↑j - 1 - z)))‖ ≤ ∑ j ∈ range 3, lam j y * (spp i * |y - z|)
    rw [← sum_mul, lam_sum] at c1
    --> c1 : … ≤ 1 * (spp i * |y - z|)
    have c2 (w a b : ℝ) (hw : |w| ≤ 1) (e : a - b = spp i) : ‖((y-z)*w : ℝ) * (cis a - cis b)‖ ≤ |y-z| * 1 * spp i := by
      rw [norm_mul, Complex.norm_real, norm_eq_abs, abs_mul]; gcongr; /-> ⊢ ‖cis a - cis b‖ ≤ spp i -/ exact (cis_lip _ _).trans (by rw [e, abs_of_pos q0])
    have := abs_le.1 h; have := abs_le.1 hz
    --> this✝ : -(1 / 2) ≤ y ∧ y ≤ 1 / 2;  this : -(1 / 2) ≤ z ∧ z ≤ 1 / 2
    have := norm_add_le_of_le c1 (norm_add_le_of_le (c2 ((1-y-z)/2) (spp i * (1-1-z)) (spp i * (0-1-z)) (abs_le.2 (by constructor <;> linarith)) (by ring))
      (c2 ((1+y+z)/2) (spp i * (2-1-z)) (spp i * (1-1-z)) (abs_le.2 (by constructor <;> linarith)) (by ring)))
    --> this : ‖∑ j ∈ range 3, ↑(lam j y) * (cis (spp i * (↑j - 1 - y)) - cis (spp i * (↑j - 1 - z))) + (↑((y - z) * ((1 - y - z) / 2)) * (cis (spp i * (1 - 1 - z)) - cis (spp i * (0 - 1 - z))) + ↑((y - z) * ((1 + y + z) / 2)) * (cis (spp i * (2 - 1 - z)) - cis (spp i * (1 - 1 - z))))‖ ≤ 1 * (spp i * |y - z|) + (|y - z| * 1 * spp i + |y - z| * 1 * spp i)
    refine le_trans (le_of_eq ?_) (this.trans (by nlinarith [abs_nonneg (y-z)]))
    --> ⊢ ‖sym1 (spp i) y - sym1 (spp i) z‖ = ‖∑ j ∈ range 3, ↑(lam j y) * (cis (spp i * (↑j - 1 - y)) - cis (spp i * (↑j - 1 - z))) + (↑((y - z) * ((1 - y - z) / 2)) * (cis (spp i * (1 - 1 - z)) - cis (spp i * (0 - 1 - z))) + ↑((y - z) * ((1 + y + z) / 2)) * (cis (spp i * (2 - 1 - z)) - cis (spp i * (1 - 1 - z))))‖
    congr 1; simp [sym1, sum_range_succ, lam]; ring
  have D : ‖(spg i : ℂ) - exp (-p^2/8)‖ ≤ spg i - exp (-spp (i+1)^2/8) := by
    rw [← Complex.ofReal_sub, Complex.norm_of_nonneg (by rw [sub_nonneg, spg]; gcongr)]; /-> ⊢ spg i - rexp (-p ^ 2 / 8) ≤ spg i - rexp (-spp (i + 1) ^ 2 / 8) -/ gcongr
  have := norm_add_le_of_le (norm_add_le_of_le (norm_add_le_of_le B C) A) D
  --> this : ‖sym1 p y - sym1 (spp i) y + (sym1 (spp i) y - sym1 (spp i) z) + (sym1 (spp i) z - ↑(spg i)) + (↑(spg i) - ↑(rexp (-p ^ 2 / 8)))‖ ≤ p - spp i + 4 * spp i * |y - z| + spt i + (spg i - rexp (-spp (i + 1) ^ 2 / 8))
  simp only [sub_add_sub_cancel, spt] at this
  --> this : ‖sym1 p y - ↑(rexp (-p ^ 2 / 8))‖ ≤ p - spp i + 4 * spp i * |y - z| + (13e-4 * spp i + 96e-4 * spp i ^ 3 - 1.5 * (spp (i + 1) - spp i) - 2 * spp i / ↑(spk i)) + …
  have e := mul_le_mul_of_nonneg_left d q0.le
  --> e : spp i * |y - z| ≤ spp i * (0.5 / ↑(spk i))
  simp only [div_eq_mul_inv _ (spk i : ℝ)] at this e
  --> this : ‖sym1 p y - ↑(rexp (-p ^ 2 / 8))‖ ≤ p - spp i + 4 * spp i * |y - z| + (… - 2 * spp i * (↑(spk i))⁻¹) + …
  --> e : spp i * |y - z| ≤ spp i * (0.5 * (↑(spk i))⁻¹)
  linarith [pow_le_pow_left₀ q0.le l 3]
theorem sym1_all (F : SP.Facts) {p y R} (h : |y| ≤ 1/2) (hR : |p| ≤ R) : ‖sym1 p y - exp (-p^2/8)‖ ≤ 0.0013*|p| + 0.0096*R*p^2 := by
  refine le_trans (le_of_eq ?_) ((sym1_pos F h (abs_nonneg p)).trans (by rw [pow_succ, sq_abs]; /-> ⊢ 13e-4 * |p| + 96e-4 * (p ^ 2 * |p|) ≤ 13e-4 * |p| + 96e-4 * R * p ^ 2 -/ nlinarith [sq_nonneg p]))
  --> ⊢ ‖sym1 p y - ↑(rexp (-p ^ 2 / 8))‖ = ‖sym1 |p| y - ↑(rexp (-|p| ^ 2 / 8))‖
  rcases abs_choice p with e | e <;> rw [e]
  --> e : |p| = -p  ⊢ ‖sym1 p y - ↑(rexp (-p ^ 2 / 8))‖ = ‖sym1 (-p) y - ↑(rexp (-(-p) ^ 2 / 8))‖
  rw [← Complex.norm_conj]; simp only [sym1, map_sub, map_sum, map_mul, Complex.conj_ofReal, cis, ← Complex.exp_conj]; /-> ⊢ ‖∑ x ∈ range 3, ↑(lam x y) * Complex.exp (↑(p * (↑x - 1 - y)) * (starRingEnd ℂ) Complex.I) - ↑(rexp (-p ^ 2 / 8))‖ = ‖∑ j ∈ range 3, ↑(lam j y) * Complex.exp (↑(-p * (↑j - 1 - y)) * Complex.I) - ↑(rexp (-(-p) ^ 2 / 8))‖ -/ simp
def l3 (j : ℕ) (t : Space) : ℝ := lam (j/9) (t 0) * lam (j/3%3) (t 1) * lam (j%3) (t 2)
def o3 (j : ℕ) : Space := !₂[(j/9 : ℕ) - 1, (j/3%3 : ℕ) - 1, (j%3 : ℕ) - 1]
theorem l3_nn {t : Space} (h : ∀ k, |t k| ≤ 1/2) (j) : 0 ≤ l3 j t := mul_nonneg (mul_nonneg (lam_nn (h _) _) (lam_nn (h _) _)) (lam_nn (h _) _)
theorem sum27 {R} [CommRing R] (a b c : ℕ → R) : ∑ j ∈ range 27, a (j/9) * b (j/3%3) * c (j%3) = (∑ j ∈ range 3, a j) * (∑ j ∈ range 3, b j) * ∑ j ∈ range 3, c j := by
  simp [sum_range_succ]; ring
theorem l3_sum (t) : ∑ j ∈ range 27, l3 j t = 1 := (sum27 (lam · (t 0)) (lam · (t 1)) (lam · (t 2))).trans (by simp [lam_sum])
theorem sym3 (F : SP.Facts) {t : Space} (h : ∀ k, |t k| ≤ 1/2) (p : Space) :
    ‖∑ j ∈ range 27, l3 j t * cis (inner ℝ (o3 j - t) p) - exp (-‖p‖^2/8)‖ ≤ ‖p‖ * (97.00226 - 97 * exp (-‖p‖^2/10000)) := by
  have n : ‖p‖^2 = p 0^2 + p 1^2 + p 2^2 := by rw [EuclideanSpace.norm_sq_eq]; /-> ⊢ ∑ i, ‖p.ofLp i‖ ^ 2 = p.ofLp 0 ^ 2 + p.ofLp 1 ^ 2 + p.ofLp 2 ^ 2 -/ simp [Fin.sum_univ_three]
  have e : ∑ j ∈ range 27, l3 j t * cis (inner ℝ (o3 j - t) p) = sym1 (p 0) (t 0) * sym1 (p 1) (t 1) * sym1 (p 2) (t 2) := by
    simp only [sym1]; rw [← sum27]; refine sum_congr rfl fun j _ => ?_
    --> j : ℕ;  x✝ : j ∈ range 27
    --> ⊢ … = ↑(lam (j / 9) (t.ofLp 0)) * cis (p.ofLp 0 * (↑(j / 9) - 1 - t.ofLp 0)) * (↑(lam (j / 3 % 3) (t.ofLp 1)) * cis (p.ofLp 1 * (↑(j / 3 % 3) - 1 - t.ofLp 1))) * (↑(lam (j % 3) (t.ofLp 2)) * cis (p.ofLp 2 * (↑(j % 3) - 1 - t.ofLp 2)))
    simp [PiLp.inner_apply, Fin.sum_univ_three, cis_add, l3, o3]; /-> ⊢ ↑(lam (j / 9) (t.ofLp 0)) * ↑(lam (j / 3 % 3) (t.ofLp 1)) * ↑(lam (j % 3) (t.ofLp 2)) * (… * … * …) = ↑(lam (j / 9) (t.ofLp 0)) * cis (p.ofLp 0 * (↑(j / 9) - 1 - t.ofLp 0)) * (↑(lam (j / 3 % 3) (t.ofLp 1)) * cis (p.ofLp 1 * (↑(j / 3 % 3) - 1 - t.ofLp 1))) * (↑(lam (j % 3) (t.ofLp 2)) * cis (p.ofLp 2 * (↑(j % 3) - 1 - t.ofLp 2))) -/ ring
  rw [e, show -‖p‖^2/8 = -p 0^2/8 + -p 1^2/8 + -p 2^2/8 by linarith, exp_add, exp_add, Complex.ofReal_mul, Complex.ofReal_mul]
  --> ⊢ ‖sym1 (p.ofLp 0) (t.ofLp 0) * sym1 (p.ofLp 1) (t.ofLp 1) * sym1 (p.ofLp 2) (t.ofLp 2) - ↑(rexp (-p.ofLp 0 ^ 2 / 8)) * ↑(rexp (-p.ofLp 1 ^ 2 / 8)) * ↑(rexp (-p.ofLp 2 ^ 2 / 8))‖ ≤ …
  have m {a b : ℂ} (h : ‖a‖ ≤ 1) (g : ‖b‖ ≤ 1) : ‖a*b‖ ≤ 1 := by simpa only [one_mul] using norm_mul_le_of_le h g
  have d {a b c d : ℂ} {x y} (h : ‖b‖ ≤ 1) (g : ‖c‖ ≤ 1) (u : ‖a-c‖ ≤ x) (v : ‖b-d‖ ≤ y) : ‖a*b-c*d‖ ≤ x+y := by
    rw [show a*b-c*d = b*(a-c)+c*(b-d) by ring]; /-> ⊢ ‖b * (a - c) + c * (b - d)‖ ≤ x + y -/ simpa only [one_mul] using norm_add_le_of_le (norm_mul_le_of_le h u) (norm_mul_le_of_le g v)
  have s (k) := sym1_all F (h k) (p := p k) (PiLp.norm_apply_le p k)
  --> s : ∀ (k : Fin 3), ‖sym1 (p.ofLp k) (t.ofLp k) - ↑(rexp (-p.ofLp k ^ 2 / 8))‖ ≤ 13e-4 * |p.ofLp k| + 96e-4 * ‖p‖ * p.ofLp k ^ 2
  have p0 := norm_nonneg p
  --> p0 : 0 ≤ ‖p‖
  have ex : (1 + ‖p‖^2/10000) * exp (-‖p‖^2/10000) ≤ 1 := by
    rw [neg_div, exp_neg, mul_inv_le_iff₀ (exp_pos _)]; /-> ⊢ 1 + ‖p‖ ^ 2 / 10000 ≤ 1 * rexp (‖p‖ ^ 2 / 10000) -/ linarith [add_one_le_exp (‖p‖^2/10000)]
  have ey := add_one_le_exp (-‖p‖^2/10000)
  --> ey : -‖p‖ ^ 2 / 10000 + 1 ≤ rexp (-‖p‖ ^ 2 / 10000)
  have ez := exp_pos (-‖p‖^2/10000)
  --> ez : 0 < rexp (-‖p‖ ^ 2 / 10000)
  generalize exp (-‖p‖^2/10000) = E at *
  --> E : ℝ;  ex : (1 + ‖p‖ ^ 2 / 10000) * E ≤ 1;  ey : -‖p‖ ^ 2 / 10000 + 1 ≤ E;  ez : 0 < E
  --> ⊢ … ≤ ‖p‖ * (97.00226 - 97 * E)
  rcases le_total ‖p‖ 7 with a | a
  --> a : ‖p‖ ≤ 7
  · refine (d (sym1_le (h 2) _) (m (g8_le _) (g8_le _)) (d (sym1_le (h 1) _) (g8_le _) (s 0) (s 1)) (s 2)).trans ?_
    --> ⊢ 13e-4 * |p.ofLp 0| + 96e-4 * ‖p‖ * p.ofLp 0 ^ 2 + (13e-4 * |p.ofLp 1| + 96e-4 * ‖p‖ * p.ofLp 1 ^ 2) + (13e-4 * |p.ofLp 2| + 96e-4 * ‖p‖ * p.ofLp 2 ^ 2) ≤ ‖p‖ * (97.00226 - 97 * E)
    have : |p 0| + |p 1| + |p 2| ≤ 1.733 * ‖p‖ := le_of_sq_le_sq (by
      --> ⊢ (|p.ofLp 0| + |p.ofLp 1| + |p.ofLp 2|) ^ 2 ≤ (1.733 * ‖p‖) ^ 2
      linarith [sq_abs (p 0), sq_abs (p 1), sq_abs (p 2), sq_nonneg (|p 0| - |p 1|), sq_nonneg (|p 0| - |p 2|), sq_nonneg (|p 1| - |p 2|), sq_nonneg ‖p‖]) (by positivity)
    have E9 : 0.99 ≤ E := by nlinarith only [ey, a, p0]
    linarith [mul_le_mul_of_nonneg_left ex p0, mul_le_mul_of_nonneg_left E9 (pow_nonneg p0 3), congr(‖p‖ * $n), pow_nonneg p0 3]
  --> a : 7 ≤ ‖p‖
  · refine (norm_sub_le_of_le (m (m (sym1_le (h 0) _) (sym1_le (h 1) _)) (sym1_le (h 2) _)) (m (m (g8_le _) (g8_le _)) (g8_le _))).trans ?_
    --> ⊢ 1 + 1 ≤ ‖p‖ * (97.00226 - 97 * E)
    have : E ≤ 0.996 := by nlinarith only [ex, ez, pow_le_pow_left₀ (by norm_num) a 2]
    nlinarith only [this, a]
theorem FT_lc {n c f} (h : ∀ i < n, Rapid (f i)) (ξ) : FT (lc n c f) ξ = ∑ i ∈ range n, c i * FT (f i) ξ := by
  simp only [FT, lc, ← integral_const_mul]; rw [← integral_finsetSum _ fun i hi => by exact (ph_int (h i (mem_range.1 hi)).integrable.ofReal ξ).const_mul _]
  --> ⊢ ∫ (x : Space), ph x ξ * ↑(∑ i ∈ range n, c i * f i x) = ∫ (a : Space), ∑ i ∈ range n, ↑(c i) * (ph a ξ * ↑(f i a))
  push_cast; /-> ⊢ ∫ (x : Space), ph x ξ * ∑ x_1 ∈ range n, ↑(c x_1) * ↑(f x_1 x) = … -/ simp only [mul_sum, mul_left_comm]
def RK (h : ℝ) := KK (h^2*97.00226^2) 2 (fun i => if i = 0 then -h^2*194*97.00226 else h^2*97^2) (fun i => (i+1)*h^2/2500)
theorem ripple (F : SP.Facts) {t y : Space} {h : ℝ} (hh : 0 < h) (ht : ∀ k, |t k| ≤ 1/2) {f : Space → Fn} (hf : ∀ y, Rapid (f y))
    (sh : ∀ z x, f (y+z) x = f y (x-z)) (hg : Rapid (heat (h^2/2) (f y))) {u} (hu : Test u) :
    2 * (ip (heat (h^2/2) (f y)) u - ∑ j ∈ range 27, l3 j t * ip (f (y + h • (o3 j - t))) u) ≤ kin u u + RK h (f y) (f y) := by
  have r := lc_rapid (n := 27) (c := (l3 · t)) fun j _ => hf (y + h • (o3 j - t))
  --> r : Rapid (lc 27 (fun x => l3 x t) fun j => f (y + h • (o3 j - t)))
  have := dualF (e := fun x => heat (h^2/2) (f y) x - lc 27 (l3 · t) (fun j => f (y + h • (o3 j - t))) x) (κ := 0) (n := 2) (δ := h^2*97.00226^2)
    (c := fun i => if i = 0 then -h^2*194*97.00226 else h^2*97^2) (s := fun i => (i+1)*h^2/2500) (hg.sub r) (hf y) hu (by positivity) (fun _ _ => by positivity) ?_
  --> this : 2 * ip (fun x => heat (h ^ 2 / 2) (f y) x - lc 27 (fun x => l3 x t) (fun j => f (y + h • (o3 j - t))) x) u ≤ kin u u + 0 * ip u u + KK (h ^ 2 * 97.00226 ^ 2) 2 (fun i => if i = 0 then -h ^ 2 * 194 * 97.00226 else h ^ 2 * 97 ^ 2) (fun i => (↑i + 1) * h ^ 2 / 2500) (f y) (f y)
  · rw [← ipB.l (fun j _ => hf _) hu.rapid]
    --> ⊢ 2 * (ip (heat (h ^ 2 / 2) (f y)) u - ip (lc 27 (fun j => l3 j t) fun j => f (y + h • (o3 j - t))) u) ≤ kin u u + RK h (f y) (f y)
    rw [ip] at this; simp only [sub_mul] at this; rw [integral_sub (by fun_prop) (by fun_prop), zero_mul, add_zero] at this; /-> this : 2 * ((∫ (a : Space), heat (h ^ 2 / 2) (f y) a * u a) - ∫ (a : Space), lc 27 (fun x => l3 x t) (fun j => f (y + h • (o3 j - t))) a * u a) ≤ kin u u + … -/ exact this
  --> ⊢ ∀ (ξ : Space) (z : ℝ), 0 ≤ z → 2 * (‖FT (fun x => heat (h ^ 2 / 2) (f y) x - lc 27 (fun x => l3 x t) (fun j => f (y + h • (o3 j - t))) x) ξ‖ * z) ≤ (P2 ξ + 0) * z ^ 2 + (h ^ 2 * 97.00226 ^ 2 + ∑ i ∈ range 2, (if i = 0 then -h ^ 2 * 194 * 97.00226 else h ^ 2 * 97 ^ 2) * gam ((↑i + 1) * h ^ 2 / 2500) ξ) * ‖FT (f y) ξ‖ ^ 2
  intro ξ z hz
  --> ξ : Space;  z : ℝ;  hz : 0 ≤ z
  have S := sym3 F ht ((-2*π*h) • ξ)
  --> S : ‖∑ j ∈ range 27, ↑(l3 j t) * cis (inner ℝ (o3 j - t) ((-2 * π * h) • ξ)) - ↑(rexp (-‖(-2 * π * h) • ξ‖ ^ 2 / 8))‖ ≤ ‖(-2 * π * h) • ξ‖ * (97.00226 - 97 * rexp (-‖(-2 * π * h) • ξ‖ ^ 2 / 10000))
  have n : ‖(-2*π*h) • ξ‖ = 2*π*h*‖ξ‖ := by simp [norm_smul, abs_of_pos hh, abs_of_pos pi_pos]
  have e : FT (fun x => heat (h^2/2) (f y) x - lc 27 (l3 · t) (fun j => f (y + h • (o3 j - t))) x) ξ = FT (heat (h^2/2) (f y)) ξ - FT (lc 27 (l3 · t) (fun j => f (y + h • (o3 j - t)))) ξ := by
    simp only [FT, Complex.ofReal_sub, mul_sub]; /-> ⊢ ∫ (x : Space), ph x ξ * ↑(heat (h ^ 2 / 2) (f y) x) - ph x ξ * ↑(lc 27 (fun x => l3 x t) (fun j => f (y + h • (o3 j - t))) x) = (∫ (x : Space), ph x ξ * ↑(heat (h ^ 2 / 2) (f y) x)) - ∫ (x : Space), ph x ξ * ↑(lc 27 (fun x => l3 x t) (fun j => f (y + h • (o3 j - t))) x) -/ exact integral_sub (ph_int hg.integrable.ofReal _) (ph_int r.integrable.ofReal _)
  have p (v : Space) : ph (h • v) ξ = cis (inner ℝ v ((-2*π*h) • ξ)) := by rw [ph, cis, real_inner_smul_left, real_inner_smul_right]; congr 3; /-> ⊢ -2 * π * (h * inner ℝ v ξ) = -2 * π * h * inner ℝ v ξ -/ ring
  rw [e, FT_heat (by positivity) (hf y), FT_lc fun _ _ => hf _]
  --> ⊢ 2 * (‖FT (f y) ξ * ↑(gam (h ^ 2 / 2) ξ) - ∑ i ∈ range 27, ↑(l3 i t) * FT (f (y + h • (o3 i - t))) ξ‖ * z) ≤ …
  simp only [fun z => funext (sh z), FT_shift, p, ← mul_assoc _ _ (FT _ _), ← sum_mul]
  --> ⊢ 2 * (‖FT (f y) ξ * ↑(gam (h ^ 2 / 2) ξ) - (∑ i ∈ range 27, ↑(l3 i t) * cis (inner ℝ (o3 i - t) ((-2 * π * h) • ξ))) * FT (f y) ξ‖ * z) ≤ …
  rw [mul_comm (FT _ _), ← sub_mul, norm_mul, norm_sub_rev]
  --> ⊢ 2 * (‖∑ i ∈ range 27, … - ↑(gam (h ^ 2 / 2) ξ)‖ * ‖FT (f y) ξ‖ * z) ≤ …
  rw [n, show exp (-(2*π*h*‖ξ‖)^2/8) = gam (h^2/2) ξ by unfold gam P2; congr 1; ring] at S
  --> S : ‖… - ↑(gam (h ^ 2 / 2) ξ)‖ ≤ 2 * π * h * ‖ξ‖ * (97.00226 - 97 * rexp (-(2 * π * h * ‖ξ‖) ^ 2 / 10000))
  have g (i : ℕ) : gam ((i+1)*h^2/2500) ξ = exp (-(2*π*h*‖ξ‖)^2/10000)^(i+1) := by rw [← exp_nat_mul]; unfold gam P2; congr 1; push_cast; /-> ⊢ -((↑i + 1) * h ^ 2 / 2500) * (4 * π ^ 2 * ‖ξ‖ ^ 2) / 4 = (↑i + 1) * (-(2 * π * h * ‖ξ‖) ^ 2 / 10000) -/ ring
  grw [S]; simp only [g]; generalize exp (-(2*π*h*‖ξ‖)^2/10000) = E
  --> E : ℝ
  --> ⊢ 2 * (2 * π * h * ‖ξ‖ * (97.00226 - 97 * E) * ‖FT (f y) ξ‖ * z) ≤ (P2 ξ + 0) * z ^ 2 + (h ^ 2 * 97.00226 ^ 2 + ∑ x ∈ range 2, (if x = 0 then -h ^ 2 * 194 * 97.00226 else h ^ 2 * 97 ^ 2) * E ^ (x + 1)) * ‖FT (f y) ξ‖ ^ 2
  simp [sum_range_succ, P2]; /-> ⊢ … ≤ 4 * π ^ 2 * ‖ξ‖ ^ 2 * z ^ 2 + (h ^ 2 * 97.00226 ^ 2 + (-(h ^ 2 * 194 * 97.00226 * E) + h ^ 2 * 97 ^ 2 * E ^ 2)) * ‖FT (f y) ξ‖ ^ 2 -/ linarith [sq_nonneg (2*π*‖ξ‖*z - h*(97.00226-97*E)*‖FT (f y) ξ‖)]
theorem gsup_le {s h x y} (hs : 0 < s) (hh : 0 < h) (hy : |y| ≤ 1/2) : |g1n s (x+h*y)| ≤ gsup s h x ∧ |x+h*y| ≤ |x| + h/2 := by
  have a : |h*y| ≤ h/2 := by rw [abs_mul, abs_of_pos hh]; /-> ⊢ h * |y| ≤ h / 2 -/ nlinarith
  refine ⟨?_, by linarith [abs_add_le x (h*y)]⟩
  --> ⊢ |g1n s (x + h * y)| ≤ gsup s h x
  have b : max 0 (|x| - h/2) ≤ |x+h*y| := max_le (abs_nonneg _) (by have := abs_sub (x+h*y) (h*y); rw [add_sub_cancel_right] at this; /-> this : |x| ≤ |x + h * y| + |h * y|  ⊢ |x| - h / 2 ≤ |x + h * y| -/ linarith)
  have := mul_self_le_mul_self (le_max_left _ _) b
  --> this : max 0 (|x| - h / 2) * max 0 (|x| - h / 2) ≤ |x + h * y| * |x + h * y|
  rw [abs_mul_abs_self] at this; simp only [gsup, g1n, abs_exp]; gcongr exp (?_ / _); /-> this : max 0 (|x| - h / 2) * max 0 (|x| - h / 2) ≤ (x + h * y) * (x + h * y)  ⊢ -(x + h * y) * (x + h * y) ≤ -max 0 (|x| - h / 2) * max 0 (|x| - h / 2) -/ linarith
theorem gerr_le {s h y} (x) (hs : 0 < s) (hh : 0 < h) (hy : |y| ≤ 1/2) : |∑ j ∈ range 3, lam j y * ghat s h (x+h*(j-1)) - g1n s (x+h*y)| ≤ gerr s h x := by
  rw [show ∑ j ∈ range 3, lam j y * ghat s h (x+h*(j-1)) - g1n s (x+h*y) = gdev s h x (ghat s h (x-h)) (ghat s h x) (ghat s h (x+h)) y by norm_num [gdev, sum_range_succ, ← sub_eq_add_neg]]
  --> ⊢ |gdev s h x (ghat s h (x - h)) (ghat s h x) (ghat s h (x + h)) y| ≤ gerr s h x
  simp only [gerr]; generalize ghat s h (x-h) = a; generalize ghat s h x = b; generalize ghat s h (x+h) = c
  --> a b c : ℝ
  --> ⊢ |gdev s h x a b c y| ≤ gmax 13 s h x a b c + (|a - 2 * b + c| + h ^ 2 * (4 * (|x| + h / 2) ^ 2 / s ^ 2 + 2 / s) * gsup s h x) / 1152
  have M (n) : ∀ i < n, |gdev s h x a b c ((i:ℕ)/12-1/2)| ≤ gmax n s h x a b c := by
    induction n with
    --> ⊢ ∀ i < 0, |gdev s h x a b c (↑i / 12 - 1 / 2)| ≤ gmax 0 s h x a b c
    | zero => simp
    | succ n ih =>
      --> ih : ∀ i < n, |gdev s h x a b c (↑i / 12 - 1 / 2)| ≤ gmax n s h x a b c
      --> ⊢ ∀ i < n + 1, |gdev s h x a b c (↑i / 12 - 1 / 2)| ≤ gmax (n + 1) s h x a b c
      intro i hi; rw [gmax]; simp only [Nat.succ_ne_zero, ↓reduceIte, ↓reduceDIte, Nat.add_sub_cancel]
      --> i : ℕ;  hi : i < n + 1
      --> ⊢ |gdev s h x a b c (↑i / 12 - 1 / 2)| ≤ max (gmax n s h x a b c) |gdev s h x a b c (↑n / 12 - 1 / 2)|
      rcases Nat.lt_succ_iff_lt_or_eq.1 hi with l | rfl; /-> l : i < n -/ exacts [le_max_of_le_left (ih i l), le_max_right _ _]
  obtain ⟨i, hi, m⟩ := exists_mesh_cell (fun i : ℕ => (i/12-1/2 : ℝ)) (m := 12) (by norm_num) (x := y) (by have := abs_le.1 hy; /-> this : -(1 / 2) ≤ y ∧ y ≤ 1 / 2  ⊢ y ∈ Set.Icc (↑0 / 12 - 1 / 2) (↑12 / 12 - 1 / 2) -/ constructor <;> push_cast <;> linarith)
  --> i : ℕ;  hi : i < 12;  m : y ∈ Set.Icc (↑i / 12 - 1 / 2) (↑(i + 1) / 12 - 1 / 2)
  have L (y) : HasDerivAt (fun y => x+h*y) h y := by simpa using ((hasDerivAt_id' y).const_mul h).const_add x
  have G (y) : HasDerivAt (fun y => g1n s (x+h*y)) (-2*h/s * ((x+h*y) * g1n s (x+h*y))) y :=
    (((L y).fun_neg.fun_mul (L y)).div_const s).exp.congr_deriv (by simp only [g1n]; /-> hy : |y✝| ≤ 1 / 2;  m : y✝ ∈ Set.Icc (↑i / 12 - 1 / 2) (↑(i + 1) / 12 - 1 / 2)  ⊢ rexp (-(x + h * y) * (x + h * y) / s) * ((-h * (x + h * y) + -(x + h * y) * h) / s) = -2 * h / s * ((x + h * y) * rexp (-(x + h * y) * (x + h * y) / s)) -/ ring)
  have K (σ : ℝ) (hσ : |σ| = 1) : σ * gdev s h x a b c y ≥ -(gmax 13 s h x a b c + (|a-2*b+c| + h^2*(4*(|x|+h/2)^2/s^2+2/s) * gsup s h x)/1152) := by
    have ab (z) : |σ*z| = |z| := by rw [abs_mul, hσ, one_mul]
    have := min_ends_sub_le (f := fun y => σ * gdev s h x a b c y) (f' := fun y => σ * ((c-a)/2 + (a-2*b+c)*y - -2*h/s * ((x+h*y) * g1n s (x+h*y))))
      (f'' := fun y => σ * (a-2*b+c - h^2*(4*(x+h*y)^2/s^2-2/s) * g1n s (x+h*y))) (M := |a-2*b+c| + h^2*(4*(|x|+h/2)^2/s^2+2/s) * gsup s h x)
      (fun z hz => ⟨?_, ?_, ?_⟩) (by unfold gsup g1n; positivity) m
    --> this : min (σ * gdev s h x a b c (↑i / 12 - 1 / 2)) (σ * gdev s h x a b c (↑(i + 1) / 12 - 1 / 2)) - (|a - 2 * b + c| + h ^ 2 * (4 * (|x| + h / 2) ^ 2 / s ^ 2 + 2 / s) * gsup s h x) * (↑(i + 1) / 12 - 1 / 2 - (↑i / 12 - 1 / 2)) ^ 2 / 8 ≤ σ * gdev s h x a b c y
    · have l := le_min (abs_le.1 ((ab _).trans_le (M 13 i (by omega)))).1 (abs_le.1 ((ab _).trans_le (M 13 (i+1) (by omega)))).1
      --> l : -gmax 13 s h x a b c ≤ min (σ * gdev s h x a b c (↑i / 12 - 1 / 2)) (σ * gdev s h x a b c (↑(i + 1) / 12 - 1 / 2))
      push_cast at this l; /-> this : min … (σ * gdev s h x a b c ((↑i + 1) / 12 - 1 / 2)) - … * ((↑i + 1) / 12 - 1 / 2 - (↑i / 12 - 1 / 2)) ^ 2 / 8 ≤ σ * gdev s h x a b c y;  l : -gmax 13 s h x a b c ≤ min … (σ * gdev s h x a b c ((↑i + 1) / 12 - 1 / 2)) -/ linarith
    --> z : ℝ;  hz : z ∈ Set.Icc (↑i / 12 - 1 / 2) (↑(i + 1) / 12 - 1 / 2)
    --> ⊢ HasDerivAt (fun y => σ * gdev s h x a b c y) (σ * ((c - a) / 2 + (a - 2 * b + c) * z - -2 * h / s * ((x + h * z) * g1n s (x + h * z)))) z
    · have : gdev s h x a b c = fun y => (a+6*b+c)/8 + ((c-a)/2*y + (a-2*b+c)/2*y^2) - g1n s (x+h*y) := by ext; simp [gdev, lam]; /-> ⊢ (2⁻¹ - x✝) ^ 2 / 2 * a + (3 / 4 - x✝ ^ 2) * b + (2⁻¹ + x✝) ^ 2 / 2 * c = (a + 6 * b + c) / 8 + ((c - a) / 2 * x✝ + (a - 2 * b + c) / 2 * x✝ ^ 2) -/ ring
      rw [this]; /-> ⊢ HasDerivAt (fun y => σ * (fun y => (a + 6 * b + c) / 8 + ((c - a) / 2 * y + (a - 2 * b + c) / 2 * y ^ 2) - g1n s (x + h * y)) y) … z -/ exact ((((((hasDerivAt_id' z).const_mul _).fun_add ((hasDerivAt_pow 2 z).const_mul _)).const_add _).fun_sub (G z)).const_mul σ).congr_deriv (by push_cast; /-> ⊢ σ * ((c - a) / 2 * 1 + (a - 2 * b + c) / 2 * (2 * z ^ 1) - …) = σ * ((c - a) / 2 + (a - 2 * b + c) * z - -2 * h / s * ((x + h * z) * g1n s (x + h * z))) -/ ring)
    --> z : ℝ;  hz : z ∈ Set.Icc (↑i / 12 - 1 / 2) (↑(i + 1) / 12 - 1 / 2)
    --> ⊢ HasDerivAt (fun y => σ * ((c - a) / 2 + (a - 2 * b + c) * y - -2 * h / s * ((x + h * y) * g1n s (x + h * y)))) (σ * (a - 2 * b + c - h ^ 2 * (4 * (x + h * z) ^ 2 / s ^ 2 - 2 / s) * g1n s (x + h * z))) z
    · exact (((((hasDerivAt_id' z).const_mul _).const_add _).fun_sub (((L z).fun_mul (G z)).const_mul _)).const_mul σ).congr_deriv (by ring)
    --> z : ℝ;  hz : z ∈ Set.Icc (↑i / 12 - 1 / 2) (↑(i + 1) / 12 - 1 / 2)
    --> ⊢ σ * (a - 2 * b + c - h ^ 2 * (4 * (x + h * z) ^ 2 / s ^ 2 - 2 / s) * g1n s (x + h * z)) ≤ |a - 2 * b + c| + …
    · have : (i:ℝ) ≤ 11 := by norm_cast; /-> ⊢ i ≤ 11 -/ omega
      obtain ⟨u, v⟩ := gsup_le (x := x) (y := z) hs hh (by obtain ⟨l, r⟩ := hz; push_cast at l r; rw [abs_le]; /-> l : ↑i / 12 - 1 / 2 ≤ z;  r : z ≤ (↑i + 1) / 12 - 1 / 2  ⊢ -(1 / 2) ≤ z ∧ z ≤ 1 / 2 -/ constructor <;> linarith [i.cast_nonneg (α := ℝ)])
      --> u : |g1n s (x + h * z)| ≤ gsup s h x;  v : |x + h * z| ≤ |x| + h / 2
      refine (le_abs_self _).trans ((ab _).trans_le ((abs_sub _ _).trans ?_))
      --> ⊢ |a - 2 * b + c| + |…| ≤ …
      rw [abs_mul, abs_mul, abs_sq]; gcongr _ + _ * ?_ * ?_
      --> ⊢ |4 * (x + h * z) ^ 2 / s ^ 2 - 2 / s| ≤ 4 * (|x| + h / 2) ^ 2 / s ^ 2 + 2 / s
      refine (abs_sub _ _).trans ?_; rw [abs_of_nonneg (by positivity), abs_of_nonneg (a := 2/s) (by positivity), ← sq_abs (x+h*z)]; /-> ⊢ 4 * |x + h * z| ^ 2 / s ^ 2 + 2 / s ≤ 4 * (|x| + h / 2) ^ 2 / s ^ 2 + 2 / s -/ gcongr
  have := K 1 (by simp); have := K (-1) (by simp); rw [abs_le]; constructor <;> linarith
end
end

-- Module LV
def LV.Facts : Prop :=
  (∀ «c» : ℕ, «c» < (6 : ℕ) → (((0 : ℝ) < (Numerics.«hh» «c»)) ∧ (((0 : ℝ) < (Numerics.«sk» «c»)) ∧ (((0 : ℝ) < (Numerics.«se» «c»)) ∧ (((0 : ℝ) < (Numerics.«om» «c»)) ∧ (((1 : ℝ) ≤ (((8 : ℝ) * (Numerics.«sk» «c»)) * (Numerics.«se» «c»))) ∧ (((0 : ℝ) < (Numerics.«et» «c»)) ∧ … (the rest restates the numerics in Lean)
section
noncomputable section
open MeasureTheory QM Real Finset Numerics
set_option maxHeartbeats 500000
def ff (c : ℕ) (y : Space) (r : ℕ) : Fn := lc 8 (cf c r) fun i => YG (rch c r) (fs c i) y
def f0 (c : ℕ) (y : Space) (r : ℕ) : Fn := lc 8 (c0 c r) fun i => YG (rch c r) (fs c i + sig c) y
theorem heat_lc {t n c f} (ht : 0 < t) (h : ∀ i < n, Rapid (f i)) : heat t (lc n c f) = lc n c fun i => heat t (f i) := funext fun _ => ipB.r h (GG_r ht)
theorem jensen27 {t : Space} (ht : ∀ k, |t k| ≤ 1/2) (v : ℕ → ℝ) : (∑ j ∈ range 27, l3 j t * v j)^2 ≤ ∑ j ∈ range 27, l3 j t * v j^2 :=
  (even_two.convexOn_pow (𝕜 := ℝ)).map_sum_le (fun j _ => l3_nn ht j) (l3_sum t) fun _ _ => Set.mem_univ _
namespace LV.Facts
variable (F : LV.Facts) {c : ℕ} (hc : c < 6)
include F hc
theorem s : ∀ i < 8, 0 < fs c i := (F.1 c hc).2.2.2.2.2.2.2.2.1
theorem ch : ∀ r < nr c, rch c r < 9 := (F.1 c hc).2.2.2.2.2.2.2.2.2
theorem fr (y r) : Rapid (ff c y r) := lc_rapid fun i hi => YG_r (F.s hc i hi)
theorem h0 {r q} (hr : r < nr c) (hq : q < nr c) (y) : ip (ff c y r) (ff c y q) = fH c 0 r q := by
  rw [ff, ff, ipB.ll (fun i hi => YG_r (F.s hc i hi)) fun i hi => YG_r (F.s hc i hi)]
  --> ⊢ ∑ i ∈ range 8, ∑ j ∈ range 8, cf c r i * ip (YG (rch c r) (fs c i) y) (YG (rch c q) (fs c j) y) * cf c q j = fH c 0 r q
  exact sc fun i hi => sc fun j hj => by rw [add_zero, ← yg_eq 0 (F.ch hc r hr) (F.ch hc q hq) (F.s hc i hi) (F.s hc j hj) y, div_self (F.s hc j hj).ne']; /-> i : ℕ;  hi : i < 8;  j : ℕ;  hj : j < 8  ⊢ … = cf c r i * (1 ^ hl (rch c q) * wp (fun x => ‖x - y‖ ^ 0) (YG (rch c r) (fs c i) y) (YG (rch c q) (fs c j) y)) * cf c q j -/ simp [wp, ip]
theorem ht {r q t} (hr : r < nr c) (hq : q < nr c) (y) (ht : 0 < t) : HH t (ff c y r) (ff c y q) = fH c t r q := by
  rw [ff, ff, (HHB ht).ll (fun i hi => YG_r (F.s hc i hi)) fun i hi => YG_r (F.s hc i hi)]
  --> ⊢ ∑ i ∈ range 8, ∑ j ∈ range 8, cf c r i * HH t (YG (rch c r) (fs c i) y) (YG (rch c q) (fs c j) y) * cf c q j = fH c t r q
  refine sc fun i hi => sc fun j hj => ?_; congr 2
  --> i : ℕ;  hi : i < 8;  j : ℕ;  hj : j < 8
  --> ⊢ … = (fs c j / (fs c j + t)) ^ hl (rch c q) * yg 0 (rch c r) (rch c q) (fs c i) (fs c j + t)
  rw [← yg_eq 0 (F.ch hc r hr) (F.ch hc q hq) (F.s hc i hi) (add_pos (F.s hc j hj) ht) y, HH, ip, wp, ← integral_const_mul]
  --> ⊢ ∫ (x : Space), YG (rch c r) (fs c i) y x * heat t (YG (rch c q) (fs c j) y) x = ∫ (a : Space), … * (‖a - y‖ ^ 0 * (YG (rch c r) (fs c i) y a * YG (rch c q) (fs c j + t) y a))
  congr 1; ext x; rw [heat, ip_YG _ _ (F.ch hc q hq) (F.s hc j hj) ht]; /-> x : Space  ⊢ YG (rch c r) (fs c i) y x * (… * YG (rch c q) (fs c j + t) y x) = (fs c j / (fs c j + t)) ^ hl (rch c q) * (‖x - y‖ ^ 0 * (YG (rch c r) (fs c i) y x * YG (rch c q) (fs c j + t) y x)) -/ ring
theorem level (y) {u} (hu : Test u) : wp (pole y) u u ≤ se c * kin u u + se c * sk c^2 * ip u u + ∑ r ∈ range (nr c), ip (f0 c y r) u^2 := by
  obtain ⟨-, k0, e0, o0, h4, -⟩ := F.1 c hc
  --> k0 : 0 < sk c;  e0 : 0 < se c;  o0 : 0 < om c;  h4 : 1 ≤ 8 * sk c * se c
  have s (i) (hi : i < 8) : 0 < fs c i + sig c := add_pos_of_pos_of_nonneg (F.s hc i hi) (by unfold sig; /-> i : ℕ;  hi : i < 8  ⊢ 0 ≤ if c < 5 then hh c ^ 2 / 2 else 0 -/ split <;> positivity)
  have R (r) : ∀ i < 8, Rapid (YG (rch c r) (fs c i + sig c) 0) := fun i hi => YG_r (s i hi)
  have fr : ∀ r < nr c, Rapid (f0 c 0 r) := fun r _ => lc_rapid (R r)
  have eo : 2 * sk c * se c * (sJ + 1) - 1 = om c := rfl
  obtain ⟨z, H⟩ := sturm (J := sJ) k0 e0 o0 fr h4 (fun r hr q a b => by
    --> r : ℕ;  hr : r < nr c;  q : ℕ × ℤ × ℕ;  a : q ∈ hydrogenShells sJ;  b : ¬q.1 < 3
    --> ⊢ ip (f0 c 0 r) (sturmian (sk c) q) = 0
    rw [f0, ipB.l (R r) (trial_sturmian k0 a).rapid]; /-> ⊢ ∑ i ∈ range 8, c0 c r i * ip (YG (rch c r) (fs c i + sig c) 0) (sturmian (sk c) q) = 0 -/ exact sum_eq_zero fun i hi => by rw [ys_zero (F.ch hc r hr) (s i (mem_range.1 hi)) k0 a b, mul_zero])
    (u := fun x => u (x+y)) ⟨hu.smooth.comp (by fun_prop), hu.compact.comp_homeomorph (Homeomorph.addRight y)⟩
  --> z : ℕ → ℝ
  have H := H fun r => ∑ a ∈ range (9*sJ), z a * sY c a r
  have A (p) {r} (hr : r < nr c) : ip (f0 c 0 r) (sturmian (sk c) (hl (p%9), hm (p%9), p/9)) = sA c r p := by
    have m : p % 9 < 9 := by omega
    rw [f0, ipB.l (R r) (trial_sturmian k0 ((shell_mem m).2 (Nat.lt_succ_self _))).rapid]; /-> ⊢ ∑ i ∈ range 8, c0 c r i * ip (YG (rch c r) (fs c i + sig c) 0) … = sA c r p -/ exact sc fun i hi => by rw [ys_eq _ (F.ch hc r hr) m (s i hi) k0]
  have W := wpB (V := fun x => ‖x-0‖^1) (by fun_prop)
  --> W : Bil Rapid (wp fun x => ‖x - 0‖ ^ 1)
  rw [eo, W.q (M := sN c) fr fun r hr q hq => by
      --> r : ℕ;  hr : r < nr c;  q : ℕ;  hq : q < nr c
      --> ⊢ wp (fun x => ‖x - 0‖ ^ 1) (f0 c 0 r) (f0 c 0 q) = sN c r q
      rw [f0, f0, W.ll (R r) (R q)]; /-> ⊢ ∑ i ∈ range 8, ∑ j ∈ range 8, c0 c r i * wp (fun x => ‖x - 0‖ ^ 1) (YG (rch c r) (fs c i + sig c) 0) (YG (rch c q) (fs c j + sig c) 0) * c0 c q j = sN c r q -/ exact sc fun i hi => sc fun j hj => by rw [yg_eq 1 (F.ch hc r hr) (F.ch hc q hq) (s i hi) (s j hj)],
    sc (n := 9*sJ) (g := fun p => (∑ a ∈ range (9*sJ), z a * sZ c p a)^2) fun p hp => by
      --> p : ℕ;  hp : p < 9 * sJ
      --> ⊢ (om c * z p + ∑ r ∈ range (nr c), (∑ a ∈ range (9 * sJ), z a * sY c a r) * ip (f0 c 0 r) (sturmian (sk c) (hl (p % 9), hm (p % 9), p / 9))) ^ 2 = (∑ a ∈ range (9 * sJ), z a * sZ c p a) ^ 2
      rw [sc (n := nr c) fun r hr => by rw [A p hr], swp]; simp [sZ, mul_add, sum_add_distrib, hp, mul_comm (om c)]] at H
  have P : 0 ≤ quad _ _ z := F.2.1 c hc z
  --> P : 0 ≤ quad (9 * sJ) (fun a b => 1 / om c * (∑ p ∈ range (9 * sJ), sZ c p a * sZ c p b - ∑ r ∈ range (nr c), sY c a r * ∑ q ∈ range (nr c), sN c r q * sY c b q) - ∑ r ∈ range (nr c), sY c a r * sY c b r - if a = b then 2 * se c * sk c * ↑(sJ - (hl (a % 9) + a / 9)) else 0) z
  rw [qsub, qsub, qmul, qsub, qgram1, qconj, qgram1 _ _ fun r a => sY c a r, qdiag] at P
  --> P : 0 ≤ 1 / om c * (∑ i ∈ range (9 * sJ), (∑ a ∈ range (9 * sJ), z a * sZ c i a) ^ 2 - quad (nr c) (sN c) fun a => ∑ i ∈ range (9 * sJ), z i * sY c i a) - ∑ i ∈ range (nr c), (∑ a ∈ range (9 * sJ), z a * sY c a i) ^ 2 - ∑ a ∈ range (9 * sJ), … * z a ^ 2
  have a : kin (fun x => u (x+y)) (fun x => u (x+y)) = kin u u := by
    rw [kin_eq, kin_eq, ← integral_add_right_eq_self (gradSq u) y]; /-> ⊢ ∫ (x : Space), gradSq (fun x => u (x + y)) x = ∫ (x : Space), gradSq u (x + y) ∂volume -/ simp only [gradSq, pd, fderiv_comp_add_right]
  have b : ip (fun x => u (x+y)) (fun x => u (x+y)) = ip u u := integral_add_right_eq_self (fun x => u x * u x) y
  have d : wp (pole 0) (fun x => u (x+y)) (fun x => u (x+y)) = wp (pole y) u u := Eq.trans (by simp [wp, pole]) (integral_add_right_eq_self _ y)
  have e (r) : ip (f0 c 0 r) (fun x => u (x+y)) = ip (f0 c y r) u := Eq.trans (by simp [ip, f0, lc, YG_shift _ _ y]) (integral_add_right_eq_self _ y)
  simp only [a, b, d, e] at H; /-> H : (∑ i ∈ range (9 * sJ), (∑ a ∈ range (9 * sJ), z a * sZ c i a) ^ 2 - quad (nr c) (sN c) fun r => ∑ a ∈ range (9 * sJ), z a * sY c a r) / om c - ∑ r ∈ range (nr c), (∑ a ∈ range (9 * sJ), z a * sY c a r) ^ 2 - ∑ p ∈ range (9 * sJ), 2 * se c * sk c * ↑(sJ - (hl (p % 9) + p / 9)) * z p ^ 2 ≤ se c * kin u u + se c * sk c ^ 2 * ip u u - wp (pole y) u u + ∑ x ∈ range (nr c), ip (f0 c y x) u ^ 2 -/ linear_combination H + P
theorem interp (S : SP.Facts) (c4 : c < 5) (y) {t : Space} (ht : ∀ k, |t k| ≤ 1/2) {u} (hu : Test u) : ∑ r ∈ range (nr c), ip (f0 c y r) u^2 ≤
    dl c / et c * kin u u + ∑ j ∈ range 27, l3 j t * ∑ r ∈ range (nr c), ip (ff c (y + hh c • (o3 j - t)) r) u^2 := by
  obtain ⟨h0, -, -, -, -, e0, d0, b, -⟩ := F.1 c hc
  --> h0 : 0 < hh c;  e0 : 0 < et c;  d0 : 0 < dl c;  b : sb c ^ 2 * (1 + et c) ≤ 1
  have s0 : 0 < hh c^2/2 := by positivity
  have fr (y) : ∀ r < nr c, Rapid (ff c y r) := fun r _ => F.fr hc y r
  have he {r} (hr : r < nr c) : heat (hh c^2/2) (ff c y r) = lc 8 (fun i => cf c r i * (fs c i/(fs c i + hh c^2/2))^hl (rch c r)) fun i => YG (rch c r) (fs c i + hh c^2/2) y := by
    rw [ff, heat_lc s0 fun i hi => YG_r (F.s hc i hi)]; ext x; /-> x : Space  ⊢ lc 8 (cf c r) (fun i => heat (hh c ^ 2 / 2) (YG (rch c r) (fs c i) y)) x = lc 8 … (fun i => …) x -/ exact sc fun i hi => by simp only [heat, ip_YG _ _ (F.ch hc r hr) (F.s hc i hi) s0, mul_assoc]
  have hr : ∀ r < nr c, Rapid (heat (hh c^2/2) (ff c y r)) := fun r h => by rw [he h]; /-> r : ℕ;  h : r < nr c  ⊢ Rapid (lc 8 (fun i => cf c r i * (fs c i / (fs c i + hh c ^ 2 / 2)) ^ hl (rch c r)) fun i => YG (rch c r) (fs c i + hh c ^ 2 / 2) y) -/ exact lc_rapid fun i hi => YG_r (add_pos (F.s hc i hi) s0)
  let v (r j) := ip (ff c (y + hh c • (o3 j - t)) r) u
  let e (r) := ip (heat (hh c^2/2) (ff c y r)) u - ∑ j ∈ range 27, l3 j t * v r j
  have E (x : ℕ → ℝ) : 2 * ∑ r ∈ range (nr c), x r * e r ≤ kin u u + dl c * ∑ r ∈ range (nr c), x r^2 := by
    have R := ripple S (y := y) h0 ht (f := fun y => lc (nr c) x (ff c y)) (fun y => lc_rapid (fr y))
      (fun z x => by simp only [lc, ff, YG_shift _ _ y, YG_shift _ _ (y+z), sub_add_eq_sub_sub_swap]) (by rw [heat_lc s0 (fr y)]; exact lc_rapid hr) hu
    --> R : 2 * (ip (heat (hh c ^ 2 / 2) (lc (nr c) x (ff c y))) u - ∑ j ∈ range 27, l3 j t * ip (lc (nr c) x (ff c (y + hh c • (o3 j - t)))) u) ≤ kin u u + RK (hh c) (lc (nr c) x (ff c y)) (lc (nr c) x (ff c y))
    have P := quad_le (F.2.2.1 c c4) x
    --> P : quad (nr c) (fun i j => hh c ^ 2 * 97.00226 ^ 2 * fH c 0 i j - hh c ^ 2 * 194 * 97.00226 * fH c (hh c ^ 2 / 2500) i j + hh c ^ 2 * 9409 * fH c (2 * hh c ^ 2 / 2500) i j) x ≤ quad (nr c) (fun i j => if i = j then dl c else 0) x
    rw [qdiag, ← mul_sum, ← Bil.q (Φ := RK (hh c)) (KKB fun _ _ => by positivity) (fr y) fun r a q b => by
      --> P : … ≤ dl c * ∑ i ∈ range (nr c), x i ^ 2;  r : ℕ;  a : r < nr c;  q : ℕ;  b : q < nr c
      --> ⊢ RK (hh c) (ff c y r) (ff c y q) = hh c ^ 2 * 97.00226 ^ 2 * fH c 0 r q - hh c ^ 2 * 194 * 97.00226 * fH c (hh c ^ 2 / 2500) r q + hh c ^ 2 * 9409 * fH c (2 * hh c ^ 2 / 2500) r q
      simp only [RK, KK, F.h0 hc a b]; rw [sc fun i _ => by rw [F.ht hc a b y (by positivity)]]; norm_num [sum_range_succ]; ring] at P
    --> P : RK (hh c) (lc (nr c) x (ff c y)) (lc (nr c) x (ff c y)) ≤ dl c * ∑ i ∈ range (nr c), x i ^ 2
    simp only [heat_lc s0 (fr y), ipB.l hr hu.rapid, ipB.l (fr _) hu.rapid] at R
    --> R : 2 * (∑ i ∈ range (nr c), x i * ip (heat (hh c ^ 2 / 2) (ff c y i)) u - ∑ x_1 ∈ range 27, l3 x_1 t * ∑ i ∈ range (nr c), x i * ip (ff c (y + hh c • (o3 x_1 - t)) i) u) ≤ …
    have : ∑ r ∈ range (nr c), x r * ∑ j ∈ range 27, l3 j t * v r j = ∑ j ∈ range 27, l3 j t * ∑ r ∈ range (nr c), x r * v r j := by
      simp only [mul_sum]; rw [sum_comm]; /-> ⊢ ∑ y ∈ range 27, ∑ x_1 ∈ range (nr c), x x_1 * (l3 y t * v x_1 y) = ∑ x_1 ∈ range 27, ∑ i ∈ range (nr c), l3 x_1 t * (x i * v i x_1) -/ simp only [mul_left_comm]
    simp only [e, mul_sub, sum_sub_distrib, this]; simp only [v]; /-> ⊢ 2 * ∑ x_1 ∈ range (nr c), x x_1 * ip (heat (hh c ^ 2 / 2) (ff c y x_1)) u - 2 * ∑ x_1 ∈ range 27, l3 x_1 t * ∑ x_2 ∈ range (nr c), x x_2 * ip (ff c (y + hh c • (o3 x_1 - t)) x_2) u ≤ … -/ linarith
  have E2 : ∑ r ∈ range (nr c), e r^2 ≤ dl c * kin u u := by
    have := E fun r => e r / dl c
    --> this : 2 * ∑ r ∈ range (nr c), e r / dl c * e r ≤ kin u u + dl c * ∑ r ∈ range (nr c), (e r / dl c) ^ 2
    simp only [div_mul_eq_mul_div, div_pow, ← sum_div, ← sq] at this; field_simp at this; /-> this : 2 * ∑ x ∈ range (nr c), e x ^ 2 ≤ dl c * kin u u + ∑ x ∈ range (nr c), e x ^ 2 -/ linarith
  calc _ ≤ ∑ r ∈ range (nr c), (e r^2 / et c + ∑ j ∈ range 27, l3 j t * v r j^2) := sle fun r h => by
        --> r : ℕ;  h : r < nr c  ⊢ ip (f0 c y r) u ^ 2 ≤ e r ^ 2 / et c + ∑ j ∈ range 27, l3 j t * v r j ^ 2
        grw [← jensen27 ht]
        --> ⊢ ip (f0 c y r) u ^ 2 ≤ e r ^ 2 / et c + (∑ j ∈ range 27, l3 j t * v r j) ^ 2
        have : ip (f0 c y r) u = sb c * (e r + ∑ j ∈ range 27, l3 j t * v r j) := by
          simp only [e, sub_add_cancel]; rw [he h]; /-> ⊢ ip (f0 c y r) u = sb c * ip (lc 8 (fun i => cf c r i * (fs c i / (fs c i + hh c ^ 2 / 2)) ^ hl (rch c r)) fun i => YG (rch c r) (fs c i + hh c ^ 2 / 2) y) u -/ simp only [ip, ← integral_const_mul, f0, lc, c0, sig, c4, if_true, mul_assoc, ← mul_sum]
        rw [this]; generalize e r = a; generalize ∑ j ∈ range 27, l3 j t * v r j = w
        --> a w : ℝ  ⊢ (sb c * (a + w)) ^ 2 ≤ a ^ 2 / et c + w ^ 2
        refine le_of_mul_le_mul_left ?_ (show 0 < et c * (1 + et c) by positivity)
        --> ⊢ et c * (1 + et c) * (sb c * (a + w)) ^ 2 ≤ et c * (1 + et c) * (a ^ 2 / et c + w ^ 2)
        rw [show et c * (1 + et c) * (a^2/et c + w^2) = (1 + et c) * (a^2 + et c * w^2) by field_simp]
        --> ⊢ et c * (1 + et c) * (sb c * (a + w)) ^ 2 ≤ (1 + et c) * (a ^ 2 + et c * w ^ 2)
        linarith [sq_nonneg (a - et c * w), mul_le_mul_of_nonneg_left b (show 0 ≤ et c * (a+w)^2 by positivity)]
    _ ≤ _ := by rw [sum_add_distrib, ← sum_div, sum_comm, div_mul_eq_mul_div]; simp only [mul_sum]; /-> ⊢ (∑ i ∈ range (nr c), e i ^ 2) / et c + ∑ y ∈ range 27, ∑ x ∈ range (nr c), l3 y t * v x y ^ 2 ≤ dl c * kin u u / et c + ∑ x ∈ range 27, ∑ i ∈ range (nr c), l3 x t * ip (ff c (y + hh c • (o3 x - t)) i) u ^ 2 -/ exact add_le_add (div_le_div_of_nonneg_right E2 e0.le) le_rfl
theorem exact (c4 : ¬ c < 5) (y u) : ∑ r ∈ range (nr c), ip (f0 c y r) u^2 ≤ dl c / et c * kin u u + ∑ r ∈ range (nr c), ip (ff c y r) u^2 := by
  obtain ⟨h0, -, -, -, -, e0, d0, b, -⟩ := F.1 c hc
  --> h0 : 0 < hh c;  e0 : 0 < et c;  d0 : 0 < dl c;  b : sb c ^ 2 * (1 + et c) ≤ 1
  refine le_add_of_nonneg_of_le (mul_nonneg (by positivity) (kin_nn u)) (sle fun r _ => ?_)
  --> r : ℕ;  x✝ : r < nr c  ⊢ ip (f0 c y r) u ^ 2 ≤ ip (ff c y r) u ^ 2
  have : ip (f0 c y r) u = sb c * ip (ff c y r) u := by
    simp only [ip, ← integral_const_mul, ← mul_assoc]; congr 1; ext x; congr 1; rw [ff, lc, mul_sum]
    --> x : Space  ⊢ f0 c y r x = ∑ i ∈ range 8, sb c * (cf c r i * YG (rch c r) (fs c i) y x)
    exact sc fun i hi => by simp [c0, sig, c4, (F.s hc i hi).ne', mul_assoc]
  rw [this, mul_pow]; /-> ⊢ sb c ^ 2 * ip (ff c y r) u ^ 2 ≤ ip (ff c y r) u ^ 2 -/ exact mul_le_of_le_one_left (sq_nonneg _) (by nlinarith [sq_nonneg (sb c)])
end LV.Facts
end
end

-- Module CU
section
noncomputable section
open MeasureTheory QM Real Finset Numerics
set_option maxHeartbeats 500000
def bx (a b : ℕ → ℝ) : Set Space := cuboid (fun k => a k) (fun k => b k)
def ind (a b : ℕ → ℝ) : Fn := (bx a b).indicator 1
theorem ind_nn (a b x) : 0 ≤ ind a b x := Set.indicator_nonneg (by simp) _
theorem ip_ind (a b f) : ip (ind a b) f = ∫ x in bx a b, f x := by
  rw [bx, ← integral_indicator measurableSet_cuboid, ip]; congr 1; ext x; /-> x : Space  ⊢ ind a b x * f x = (cuboid (fun k => a ↑k) fun k => b ↑k).indicator f x -/ by_cases h : x ∈ cuboid (fun k => a k) (fun k => b k) <;> simp [ind, bx, h]
def dnear (a b A : ℕ → ℝ) := dd (near (a 0) (b 0) (A 0)) (near (a 1) (b 1) (A 1)) (near (a 2) (b 2) (A 2))
def daway (a b A : ℕ → ℝ) := dd (away (a 0) (b 0) (A 0)) (away (a 1) (b 1) (A 1)) (away (a 2) (b 2) (A 2))
theorem bx_dist {a b x} (h : x ∈ bx a b) (A) : dnear a b A ≤ ‖x - vec A‖^2 ∧ ‖x - vec A‖^2 ≤ daway a b A := by
  have K (k : Fin 3) : near (a k) (b k) (A k)^2 ≤ (x k - A k)^2 ∧ (x k - A k)^2 ≤ away (a k) (b k) (A k)^2 := by
    obtain ⟨l, r⟩ := h k; dsimp only at l r
    --> l : a ↑k ≤ x.ofLp k;  r : x.ofLp k < b ↑k
    rw [← sq_abs (_ - _)]; constructor
    --> ⊢ near (a ↑k) (b ↑k) (A ↑k) ^ 2 ≤ |x.ofLp k - A ↑k| ^ 2
    · exact pow_le_pow_left₀ (le_max_left _ _) (max_le (abs_nonneg _) (max_le (by linarith [le_abs_self (x k - A k)]) (by linarith [neg_le_abs (x k - A k)]))) 2
    --> ⊢ |x.ofLp k - A ↑k| ^ 2 ≤ away (a ↑k) (b ↑k) (A ↑k) ^ 2
    · exact pow_le_pow_left₀ (abs_nonneg _) (abs_le'.2 ⟨le_max_of_le_right (by linarith), le_max_of_le_left (by linarith)⟩) 2
  have p := K 0; have q := K 1; have r := K 2
  --> p : near (a ↑0) (b ↑0) (A ↑0) ^ 2 ≤ (x.ofLp 0 - A ↑0) ^ 2 ∧ (x.ofLp 0 - A ↑0) ^ 2 ≤ away (a ↑0) (b ↑0) (A ↑0) ^ 2
  --> q : near (a ↑1) (b ↑1) (A ↑1) ^ 2 ≤ (x.ofLp 1 - A ↑1) ^ 2 ∧ (x.ofLp 1 - A ↑1) ^ 2 ≤ away (a ↑1) (b ↑1) (A ↑1) ^ 2
  --> r : near (a ↑2) (b ↑2) (A ↑2) ^ 2 ≤ (x.ofLp 2 - A ↑2) ^ 2 ∧ (x.ofLp 2 - A ↑2) ^ 2 ≤ away (a ↑2) (b ↑2) (A ↑2) ^ 2
  simp only [dd_eq, dnear, daway, dd, vec_ap, Fin.val_zero, Fin.val_one, Fin.val_two] at p q r ⊢; /-> p : near (a 0) (b 0) (A 0) ^ 2 ≤ (x.ofLp 0 - A 0) ^ 2 ∧ (x.ofLp 0 - A 0) ^ 2 ≤ away (a 0) (b 0) (A 0) ^ 2;  q : near (a 1) (b 1) (A 1) ^ 2 ≤ (x.ofLp 1 - A 1) ^ 2 ∧ (x.ofLp 1 - A 1) ^ 2 ≤ away (a 1) (b 1) (A 1) ^ 2;  r : near (a 2) (b 2) (A 2) ^ 2 ≤ (x.ofLp 2 - A 2) ^ 2 ∧ (x.ofLp 2 - A 2) ^ 2 ≤ away (a 2) (b 2) (A 2) ^ 2  ⊢ (long) -/ constructor <;> linarith [p.1, p.2, q.1, q.2, r.1, r.2]
theorem ind_r (a b) : Rapid (ind a b) := ⟨measurable_one.indicator measurableSet_cuboid, fun n => ⟨(1 + √(daway a b 0))^n, fun x => by
  --> ⊢ (1 + ‖x‖) ^ n * |ind a b x| ≤ (1 + √(daway a b 0)) ^ n
  by_cases h : x ∈ bx a b
  --> h : x ∈ bx a b
  · have := (bx_dist h 0).2; rw [show vec 0 = 0 by ext; simp, sub_zero] at this
    --> this : ‖x‖ ^ 2 ≤ daway a b 0
    simp [ind, h]; gcongr; /-> ⊢ ‖x‖ ≤ √(daway a b 0) -/ exact le_sqrt_of_sq_le this
  --> h : x ∉ bx a b
  · simp [ind, h]; /-> ⊢ 0 ≤ (1 + √(daway a b 0)) ^ n -/ positivity⟩⟩
theorem e1_d {s} (hs : 0 < s) (x) : HasDerivAt (e1 s) (g1 s x) x := by
  refine ((((Continuous.integral_hasStrictDerivAt (f := fun x : ℝ => exp (-x^2)) (by fun_prop) 0 _).hasDerivAt.comp x ((hasDerivAt_id' x).div_const √s)).const_mul (2/√π)).div_const 2).congr_deriv ?_
  --> ⊢ 2 / √π * (rexp (-(x / √s) ^ 2) * (1 / √s)) / 2 = g1 s x
  rw [g1, div_pow, sq_sqrt hs.le, sqrt_mul pi_pos.le]; /-> ⊢ 2 / √π * (rexp (-(x ^ 2 / s)) * (1 / √s)) / 2 = (√π * √s)⁻¹ * rexp (-s⁻¹ * x ^ 2) -/ ring_nf
theorem e2_d {s} (hs : 0 < s) (x) : HasDerivAt (e2 s) (e1 s x) x := by
  rw [show e2 s = fun x => x * e1 s x + s/2 * g1 s x by ext; simp only [e2, g1]; ring_nf]
  exact (((hasDerivAt_id' x).fun_mul (e1_d hs x)).fun_add ((g1_d s x).const_mul _)).congr_deriv (by field_simp; ring)
theorem ico_ftc {F f : ℝ → ℝ} {a b} (h : a ≤ b) (d : ∀ x, HasDerivAt F (f x) x) (c : Continuous f) : ∫ x in Set.Ico a b, f x = F b - F a := …  -- left out, as it's much like another proof
section
variable {a b c d : ℕ → ℝ} {s : ℝ}
theorem GG_ind (hs : 0 < s) (h : ∀ k < 3, a k < b k) (A) : ip (GG s A) (ind a b) = ∏ k : Fin 3, (e1 s (b k - A k) - e1 s (a k - A k)) := by
  rw [ip_comm, ip_ind, bx]; simp only [GG_prod hs]; rw [integral_cuboid_prod fun k t => g1 s (t - A k)]
  --> ⊢ ∏ k, ∫ (t : ℝ) in Set.Ico (a ↑k) (b ↑k), g1 s (t - A.ofLp k) = ∏ x, (e1 s (b ↑x - A.ofLp x) - e1 s (a ↑x - A.ofLp x))
  exact prod_congr rfl fun k _ => ico_ftc (h k k.2).le (fun x => (e1_d hs _).comp_sub_const x _) (by unfold g1; /-> k : Fin 3;  x✝ : k ∈ univ  ⊢ Continuous fun x => (√(π * s))⁻¹ * rexp (-s⁻¹ * (x - A.ofLp k) ^ 2) -/ fun_prop)
theorem HH_ind (hs : 0 < s) (h : ∀ k < 3, a k < b k) (g : ∀ k < 3, c k < d k) : HH s (ind a b) (ind c d) =
    ∏ k ∈ range 3, (e2 s (d k - a k) - e2 s (c k - a k) - e2 s (d k - b k) + e2 s (c k - b k)) := by
  rw [HH, ip_ind, bx]; simp only [heat, GG_ind hs g]; rw [integral_cuboid_prod fun k t => e1 s (d k - t) - e1 s (c k - t), prod_range]
  --> ⊢ ∏ k, ∫ (t : ℝ) in Set.Ico (a ↑k) (b ↑k), e1 s (d ↑k - t) - e1 s (c ↑k - t) = ∏ i, (e2 s (d ↑i - a ↑i) - e2 s (c ↑i - a ↑i) - e2 s (d ↑i - b ↑i) + e2 s (c ↑i - b ↑i))
  have : Continuous (e1 s) := continuous_iff_continuousAt.2 fun x => (e1_d hs x).continuousAt
  refine prod_congr rfl fun k _ => (ico_ftc (h k k.2).le (fun x => (((e2_d hs _).comp_const_sub (c k) x).fun_sub ((e2_d hs _).comp_const_sub (d k) x)).congr_deriv (by ring)) (by fun_prop)).trans (by ring)
theorem ind_ind : ip (ind a b) (ind c d) = ∏ k ∈ range 3, max (min (b k) (d k) - max (a k) (c k)) 0 := by
  have e : bx a b ∩ bx c d = cuboid (fun k => max (a k) (c k)) (fun k => min (b k) (d k)) := by ext; simp [bx, cuboid, forall_and]; /-> x✝ : Space  ⊢ (((∀ (x : Fin 3), a ↑x ≤ x✝.ofLp x) ∧ ∀ (x : Fin 3), x✝.ofLp x < b ↑x) ∧ (∀ (x : Fin 3), c ↑x ≤ x✝.ofLp x) ∧ ∀ (x : Fin 3), x✝.ofLp x < d ↑x) ↔ ((∀ (x : Fin 3), a ↑x ≤ x✝.ofLp x) ∧ ∀ (x : Fin 3), c ↑x ≤ x✝.ofLp x) ∧ (∀ (x : Fin 3), x✝.ofLp x < b ↑x) ∧ ∀ (x : Fin 3), x✝.ofLp x < d ↑x -/ tauto
  rw [ip_ind, ind, setIntegral_indicator (by exact measurableSet_cuboid), e, prod_range]
  --> ⊢ ∫ (x : Space) in cuboid (fun k => max (a ↑k) (c ↑k)) fun k => min (b ↑k) (d ↑k), 1 x = ∏ i, max (min (b ↑i) (d ↑i) - max (a ↑i) (c ↑i)) 0
  simpa using integral_cuboid_prod (a := fun k => max (a k) (c k)) (b := fun k => min (b k) (d k)) fun _ _ => 1
theorem box_poin {q : Fn} {E : ℝ} (hq : Trial q) (h : ∀ k < 3, a k < b k) (g : ∀ k < 3, E ≤ (π/(b k - a k))^2) :
    E * ip (ind a b) (fun x => q x * q x) - E * (ip (ind a b) q^2 / ∏ k ∈ range 3, (b k - a k)) ≤ ip (ind a b) (gradSq q) := by
  obtain ⟨F, hF⟩ := hq.exists_approximates
  --> F : ℕ → Space → ℝ;  hF : Approximates F q
  refine le_of_tendsto_of_tendsto' ((((hF.value.mul hF.value).integral_mul (ind_r a b).weight).const_mul E).sub ((((hF.value.integral_mul (ind_r a b).weight).pow 2).div_const _).const_mul E)) (hF.gradSq.integral_mul (ind_r a b).weight) fun n => ?_
  --> n : ℕ
  --> ⊢ (E * ∫ (x : Space), ind a b x * (F n x * F n x)) - E * ((∫ (x : Space), ind a b x * F n x) ^ 2 / ∏ k ∈ range 3, (b k - a k)) ≤ ∫ (x : Space), ind a b x * gradSq (F n) x
  have := (expands_cosine_box (a := fun k => a k) (b := fun k => b k) (fun k => h k k.2) (hF.test n)).le (E := E) {0} fun m hm => by
    --> m : Fin 3 → ℕ;  hm : m ∉ {0}  ⊢ E ≤ ∑ k, (↑(m k) * π / (b ↑k - a ↑k)) ^ 2
    obtain ⟨k, hk⟩ := Function.ne_iff.1 (notMem_singleton.1 hm)
    --> k : Fin 3;  hk : m k ≠ 0 k
    refine le_trans ((g k k.2).trans ?_) (single_le_sum (fun _ _ => sq_nonneg _) (mem_univ k))
    --> ⊢ (π / (b ↑k - a ↑k)) ^ 2 ≤ (↑(m k) * π / (b ↑k - a ↑k)) ^ 2
    rw [mul_div_assoc, mul_pow]; /-> ⊢ (π / (b ↑k - a ↑k)) ^ 2 ≤ ↑(m k) ^ 2 * (π / (b ↑k - a ↑k)) ^ 2 -/ exact le_mul_of_one_le_left (sq_nonneg _) (one_le_pow₀ (Nat.one_le_cast.2 (Nat.pos_of_ne_zero hk)))
  --> this : (E * ∫ (x : Space) in cuboid (fun k => a ↑k) fun k => b ↑k, F n x ^ 2) - ∑ m ∈ {0}, (E - ∑ k, (↑(m k) * π / (b ↑k - a ↑k)) ^ 2) * (∫ (x : Space) in cuboid (fun k => a ↑k) fun k => b ↑k, (∏ k, cosineMode (a ↑k) (b ↑k) (m k) (x.ofLp k)) * F n x) ^ 2 ≤ ∫ (x : Space) in cuboid (fun k => a ↑k) fun k => b ↑k, gradSq (F n) x
  have e := ip_ind a b; simp only [ip] at e; simp only [e, bx]
  --> e : ∀ (f : Space → ℝ), ∫ (x : Space), ind a b x * f x = ∫ (x : Space) in bx a b, f x
  --> ⊢ (E * ∫ (x : Space) in cuboid (fun k => a ↑k) fun k => b ↑k, F n x * F n x) - E * ((∫ (x : Space) in cuboid (fun k => a ↑k) fun k => b ↑k, F n x) ^ 2 / ∏ k ∈ range 3, (b k - a k)) ≤ ∫ (x : Space) in cuboid (fun k => a ↑k) fun k => b ↑k, gradSq (F n) x
  have r (k hk) := sq_sqrt (sub_pos.2 (h k hk)).le
  --> r : ∀ k < 3, √(b k - a k) ^ 2 = b k - a k
  refine le_trans (le_of_eq ?_) this
  --> ⊢ … = (E * ∫ (x : Space) in …, F n x ^ 2) - ∑ m ∈ {0}, (E - ∑ k, (↑(m k) * π / (b ↑k - a ↑k)) ^ 2) * (∫ (x : Space) in cuboid (fun k => a ↑k) fun k => b ↑k, (∏ k, cosineMode (a ↑k) (b ↑k) (m k) (x.ofLp k)) * F n x) ^ 2
  simp [cosineMode, integral_const_mul, mul_pow, Fin.prod_univ_three, r, prod_range_succ, ← sq, div_eq_inv_mul]; left; left; /-> ⊢ (b 2 - a 2)⁻¹ * ((b 1 - a 1)⁻¹ * (b 0 - a 0)⁻¹) = (b 0 - a 0)⁻¹ * (b 1 - a 1)⁻¹ * (b 2 - a 2)⁻¹ -/ ring
end
def Split (a b : ℕ → ℕ → ℝ) (n c j : ℕ) : Prop := j < 3 ∧ a n j ≤ b c j ∧ b c j ≤ b n j ∧ a (c+1) j = b c j ∧
  ∀ k < 3, a c k = a n k ∧ b (c+1) k = b n k ∧ (k = j ∨ b c k = b n k ∧ a (c+1) k = a n k)
theorem Split.mem {a b n c j} (h : Split a b n c j) (x : Space) : (x ∈ bx (a c) (b c) ↔ x ∈ bx (a n) (b n) ∧ x ⟨j, h.1⟩ < b c j) ∧
    (x ∈ bx (a (c+1)) (b (c+1)) ↔ x ∈ bx (a n) (b n) ∧ ¬ x ⟨j, h.1⟩ < b c j) := by
  obtain ⟨j3, p, q, r, s⟩ := h
  --> j3 : j < 3;  p : a n j ≤ b c j;  q : b c j ≤ b n j;  r : a (c + 1) j = b c j
  --> s : ∀ k < 3, a c k = a n k ∧ b (c + 1) k = b n k ∧ (k = j ∨ b c k = b n k ∧ a (c + 1) k = a n k)
  have s0 := s 0 (by omega); have s1 := s 1 (by omega); have s2 := s 2 (by omega)
  --> s0 : a c 0 = a n 0 ∧ b (c + 1) 0 = b n 0 ∧ (0 = j ∨ b c 0 = b n 0 ∧ a (c + 1) 0 = a n 0)
  --> s1 : a c 1 = a n 1 ∧ b (c + 1) 1 = b n 1 ∧ (1 = j ∨ b c 1 = b n 1 ∧ a (c + 1) 1 = a n 1)
  --> s2 : a c 2 = a n 2 ∧ b (c + 1) 2 = b n 2 ∧ (2 = j ∨ b c 2 = b n 2 ∧ a (c + 1) 2 = a n 2)
  interval_cases j <;> simp [bx, cuboid, Fin.forall_fin_succ] at s0 s1 s2 ⊢ <;> grind
theorem Split.ind {a b n c j} (h : Split a b n c j) (x) : ind (a n) (b n) x = ind (a c) (b c) x + ind (a (c+1)) (b (c+1)) x := by
  classical
  simp only [_root_.ind, Set.indicator_apply, (h.mem x).1, (h.mem x).2]; /-> ⊢ (if x ∈ bx (a n) (b n) then 1 x else 0) = (if x ∈ bx (a n) (b n) ∧ x.ofLp ⟨j, ⋯⟩ < b c j then 1 x else 0) + if x ∈ bx (a n) (b n) ∧ ¬x.ofLp ⟨j, ⋯⟩ < b c j then 1 x else 0 -/ split_ifs <;> first | (exfalso; tauto) | simp
theorem down_ind {T : ℕ} {P : ℕ → Prop} (h : ∀ n < T, (∀ m < T, n < m → P m) → P n) (n) (hn : n < T) : P n := by
  induction' e : T - n using Nat.strong_induction_on with d ih generalizing n
  --> d : ℕ;  ih : ∀ m < d, ∀ n < T, T - n = m → P n;  e : T - n = d
  exact h n hn fun m a b => ih (T-m) (by omega) m a rfl
theorem out_dist {R : ℝ} {x : Space} (h : ∃ k, R ≤ |x k|) (A : ℕ → ℝ) : max 0 (R - ∑ k ∈ range 3, |A k|)^2 ≤ ‖x - vec A‖^2 := by
  obtain ⟨k, h⟩ := h
  --> k : Fin 3;  h : R ≤ |x.ofLp k|
  have a : |x k - vec A k| ≤ ‖x - vec A‖ := PiLp.norm_apply_le (x - vec A) k
  rw [vec_ap] at a
  --> a : |x.ofLp k - A ↑k| ≤ ‖x - vec A‖
  have b := single_le_sum (f := fun k => |A k|) (fun _ _ => abs_nonneg _) (mem_range.2 k.2)
  --> b : |A ↑k| ≤ ∑ x ∈ range 3, |A x|
  exact pow_le_pow_left₀ (le_max_left _ _) (max_le (norm_nonneg _) (by linarith [abs_sub_abs_le_abs_sub (x k) (A k)])) 2
end
end

-- Module QB
def QB.Facts : Prop :=
  (((0 : ℕ) < (Numerics.«tn»)) ∧ (((0 : ℝ) < (Numerics.«epc»)) ∧ (((0 : ℝ) < (Numerics.«lac»)) ∧ (((Numerics.«tlo» (0 : ℕ)) = (0 : ℕ)) ∧ (((Numerics.«thi» (0 : ℕ)) = (Numerics.«tl»)) ∧ (∀ «k» : ℕ, «k» < (3 : ℕ) → (((Numerics.«ta» (0 : ℕ) «k») ≤ (-(Numerics.«tR»))) ∧ … (the rest restates the numerics in Lean)
section
noncomputable section
open MeasureTheory QM Real Finset Numerics
set_option maxHeartbeats 500000
theorem qbound (F : OB.Facts) (G : QB.Facts) {q} (h : Perp q) : wp UU q q ≤ (epc + lac) * Bq q := by
  obtain ⟨⟨n0, e0, l0, lo, hi, root⟩, out, tree, leaf, ps, -⟩ := G
  --> n0 : 0 < tn;  e0 : 0 < epc;  l0 : 0 < lac;  lo : tlo 0 = 0;  hi : thi 0 = tl
  --> root : ∀ k < 3, ta 0 k ≤ -tR ∧ tR ≤ tb 0 k
  --> out : ∑ u ∈ range nu, |uq u| * hk (ms (ui u)) (max 0 (tR - ∑ k ∈ range 3, |mx (ui u) k|) ^ 2) ≤ epc * kap
  --> leaf : ∀ i < tl, usup (tnode i) ≤ epc * (kap + tE i) ∧ 0 < tE i ∧ ∀ k < 3, ta (tnode i) k < tb (tnode i) k ∧ tE i ≤ (π / (tb (tnode i) k - ta (tnode i) k)) ^ 2
  --> ps : psd tl fun i j => (if i = j then lac / twt i else 0) - if j ≤ i then tM i j else tM j i
  have hq := h.1; have ur := F.ur
  --> hq : Trial q;  ur : Rapid UU
  let f (i) := ind (ta (tnode i)) (tb (tnode i))
  have fr : ∀ i < tl, Rapid (f i) := fun _ _ => ind_r _ _
  have ab {i} (h : i < tl) : ∀ k < 3, ta (tnode i) k < tb (tnode i) k := fun k hk => ((leaf i h).2.2 k hk).1
  let Z (x) := UU x * (q x * q x) - epc * (gradSq q x + kap * (q x * q x))
  have zr : Rapid Z := by unfold Z; /-> ⊢ Rapid fun x => UU x * (q x * q x) - epc * (gradSq q x + kap * (q x * q x)) -/ fun_prop
  have I {f g : Fn} (hf : Rapid f) (hg : Rapid g) : HI (fun x => f x * g x) (ip f g) := ⟨by fun_prop, rfl⟩
  let S (n) := ∑ i ∈ range n, twt i * ip (f i) q^2
  have A : ip (ind (ta 0) (tb 0)) Z ≤ S (thi 0) - S (tlo 0) := by
    refine down_ind (P := fun n => ip (ind (ta n) (tb n)) Z ≤ S (thi n) - S (tlo n)) (fun n hn ih => ?_) 0 n0
    --> n : ℕ;  hn : n < tn;  ih : ∀ m < tn, n < m → ip (ind (ta m) (tb m)) Z ≤ S (thi m) - S (tlo m)
    --> ⊢ ip (ind (ta n) (tb n)) Z ≤ S (thi n) - S (tlo n)
    rcases tree n hn with ⟨-, a, b, c⟩ | ⟨a, b, c, d, e, sp⟩
    --> a : thi n = tlo n + 1;  b : tlo n < tl;  c : tnode (tlo n) = n
    · have L := leaf _ b; rw [c] at L
      --> L : usup n ≤ epc * (kap + tE (tlo n)) ∧ 0 < tE (tlo n) ∧ ∀ k < 3, ta n k < tb n k ∧ tE (tlo n) ≤ (π / (tb n k - ta n k)) ^ 2
      have P := box_poin (a := ta n) (b := tb n) hq (fun k hk => (L.2.2 k hk).1) fun k hk => (L.2.2 k hk).2
      --> P : (tE (tlo n) * ip (ind (ta n) (tb n)) fun x => q x * q x) - tE (tlo n) * (ip (ind (ta n) (tb n)) q ^ 2 / ∏ k ∈ range 3, (tb n k - ta n k)) ≤ ip (ind (ta n) (tb n)) (gradSq q)
      have J := (((I (g := fun x => q x * q x) (ind_r (ta n) (tb n)) (by fun_prop)).mul (tE (tlo n))).sub (I (g := gradSq q) (ind_r (ta n) (tb n)) (by fun_prop))).mul epc
      --> J : HI (fun x => epc * (tE (tlo n) * (ind (ta n) (tb n) x * (q x * q x)) - ind (ta n) (tb n) x * gradSq q x)) (epc * ((tE (tlo n) * ip (ind (ta n) (tb n)) fun x => q x * q x) - ip (ind (ta n) (tb n)) (gradSq q)))
      refine ((integral_mono (I (ind_r _ _) zr).1 J.1 fun x => ?_).trans J.2.le).trans ?_
      --> x : Space
      --> ⊢ ind (ta n) (tb n) x * Z x ≤ epc * (tE (tlo n) * (ind (ta n) (tb n) x * (q x * q x)) - ind (ta n) (tb n) x * gradSq q x)
      · by_cases m : x ∈ bx (ta n) (tb n) <;> simp [ind, m, Z]
        --> m : x ∈ bx (ta n) (tb n)
        --> ⊢ UU x * (q x * q x) ≤ epc * (tE (tlo n) * (q x * q x) - gradSq q x) + epc * (gradSq q x + kap * (q x * q x))
        have : UU x ≤ usup n := sle fun u hu => by
          --> u : ℕ;  hu : u < nu
          --> ⊢ uq u * (fun u => mG (ui u)) u x ≤ max (uq u * hk (ms (ui u)) (dd (near (ta n 0) (tb n 0) (mx (ui u) 0)) (near (ta n 1) (tb n 1) (mx (ui u) 1)) (near (ta n 2) (tb n 2) (mx (ui u) 2)))) (uq u * hk (ms (ui u)) (dd (away (ta n 0) (tb n 0) (mx (ui u) 0)) (away (ta n 1) (tb n 1) (mx (ui u) 1)) (away (ta n 2) (tb n 2) (mx (ui u) 2))))
          have s := F.m _ (F.u u hu)
          --> s : 0 < ms (ui u)
          rcases le_total 0 (uq u) with p | p
          --> p : 0 ≤ uq u
          · exact le_max_of_le_left (mul_le_mul_of_nonneg_left (hk_anti s (bx_dist m _).1) p)
          --> p : uq u ≤ 0
          · exact le_max_of_le_right (mul_le_mul_of_nonpos_left (hk_anti s (bx_dist m _).2) p)
        linarith [mul_le_mul_of_nonneg_right (this.trans L.1) (mul_self_nonneg (q x))]
      --> ⊢ epc * ((tE (tlo n) * ip (ind (ta n) (tb n)) fun x => q x * q x) - ip (ind (ta n) (tb n)) (gradSq q)) ≤ S (thi n) - S (tlo n)
      · simp only [S, a, sum_range_succ_sub_sum]; simp only [twt, f, c]; /-> ⊢ … ≤ (epc * tE (tlo n) / ∏ x ∈ range 3, (tb n x - ta n x)) * ip (ind (ta n) (tb n)) q ^ 2 -/ linear_combination mul_le_mul_of_nonneg_left P e0.le
    --> a : n < tch n;  b : tch n + 1 < tn;  c : tlo (tch n) = tlo n;  d : thi (tch n + 1) = thi n
    --> e : tlo (tch n + 1) = thi (tch n)
    --> sp : tax n < 3 ∧ ta n (tax n) ≤ tb (tch n) (tax n) ∧ tb (tch n) (tax n) ≤ tb n (tax n) ∧ ta (tch n + 1) (tax n) = tb (tch n) (tax n) ∧ ∀ k < 3, ta (tch n) k = ta n k ∧ tb (tch n + 1) k = tb n k ∧ (k = tax n ∨ tb (tch n) k = tb n k ∧ ta (tch n + 1) k = ta n k)
    · have x := ih (tch n) (by omega) a; have y := ih _ b (by omega)
      --> x : ip (ind (ta (tch n)) (tb (tch n))) Z ≤ S (thi (tch n)) - S (tlo (tch n))
      --> y : ip (ind (ta (tch n + 1)) (tb (tch n + 1))) Z ≤ S (thi (tch n + 1)) - S (tlo (tch n + 1))
      have : ip (ind (ta n) (tb n)) Z = ip (ind (ta (tch n)) (tb (tch n))) Z + ip (ind (ta (tch n+1)) (tb (tch n+1))) Z := by
        rw [← ((I (ind_r _ _) zr).add (I (ind_r _ _) zr)).2, ip]; /-> ⊢ ∫ (x : Space), ind (ta n) (tb n) x * Z x = ∫ (x : Space), (fun x => ind (ta (tch n)) (tb (tch n)) x * Z x + ind (ta (tch n + 1)) (tb (tch n + 1)) x * Z x) x -/ simp only [Split.ind (a := ta) (b := tb) sp, add_mul]
      rw [c] at x; rw [d, e] at y; /-> x : ip (ind (ta (tch n)) (tb (tch n))) Z ≤ S (thi (tch n)) - S (tlo n);  y : ip (ind (ta (tch n + 1)) (tb (tch n + 1))) Z ≤ S (thi n) - S (thi (tch n)) -/ linarith
  have B : wp UU q q - epc * Bq q ≤ ip (ind (ta 0) (tb 0)) Z := by
    have J : HI Z (wp UU q q - epc * Bq q) := (I (g := fun x => q x * q x) ur (by fun_prop)).sub ((HI.add ⟨by fun_prop, (kin_eq q).symm⟩ ((I hq.rapid hq.rapid).mul kap)).mul epc)
    refine J.2.ge.trans (integral_mono J.1 (I (ind_r _ _) zr).1 fun x => ?_)
    --> x : Space  ⊢ Z x ≤ ind (ta 0) (tb 0) x * Z x
    by_cases m : x ∈ bx (ta 0) (tb 0) <;> simp [ind, m, Z]
    --> m : x ∉ bx (ta 0) (tb 0)  ⊢ UU x * (q x * q x) ≤ epc * (gradSq q x + kap * (q x * q x))
    have o : ∃ k, tR ≤ |x k| := by
      contrapose! m; intro k; have a := abs_lt.1 (m k); have b := root k k.2; /-> m : ∀ (k : Fin 3), |x.ofLp k| < tR;  k : Fin 3;  a : -tR < x.ofLp k ∧ x.ofLp k < tR;  b : ta 0 ↑k ≤ -tR ∧ tR ≤ tb 0 ↑k  ⊢ x.ofLp k ∈ Set.Ico ((fun k => ta 0 ↑k) k) ((fun k => tb 0 ↑k) k) -/ exact ⟨b.1.trans a.1.le, a.2.trans_le b.2⟩
    have : UU x ≤ epc * kap := le_trans (sle fun u hu => mul_le_mul (le_abs_self _) (hk_anti (F.m _ (F.u u hu)) (out_dist o _)) (hk_pos (F.m _ (F.u u hu)) _).le (abs_nonneg _)) out
    linarith [mul_le_mul_of_nonneg_right this (mul_self_nonneg (q x)), show 0 ≤ epc * gradSq q x by unfold gradSq; /-> ⊢ 0 ≤ epc * ∑ k, pd (unit k) q x ^ 2 -/ positivity]
  have O {i} (hi : i < tl) {a} (ha : a < nb) : ip (chi a) (f i) = tO i a := by
    rw [chi, GG_ind (F.c a ha) (ab hi), tO, prod_range]; simp only [vec_ap]; /-> ⊢ ∏ x, (e1 (cs a) (tb (tnode i) ↑x - cx a ↑x) - e1 (cs a) (ta (tnode i) ↑x - cx a ↑x)) = ∏ i_1, (tT1 (↑i_1) a (tB (tnode i) ↑i_1) - tT1 (↑i_1) a (tA (tnode i) ↑i_1)) -/ rfl
  have K := F.kb (e := 0) (by omega)
  --> K : Bil Rapid (Ker 0)
  have Kf (i) (hi : i < tl) (j) (hj : j < tl) : Ker 0 (f i) (f j) = tK (tnode i) (tnode j) := by
    rw [Ker, KK, tK]; refine congrArg₂ _ (congrArg _ ind_ind) (sc fun e he => ?_); rw [HH_ind (F.s (by omega) e he) (ab hi) (ab hj)]; rfl
  let x (i) := twt i * ip (f i) q / lac
  have D := F.qdual h (lc_rapid (c := x) fr) one_pos
  --> D : 2 * ip (lc tl x f) q ≤ 1 * Bq q + 1 / 1 * (Ker 0 (lc tl x f) (lc tl x f) - quad nb Wm fun a => ip (chi a) (lc tl x f))
  have W : (quad nb Wm fun a => ip (chi a) (lc tl x f)) = quad nb Wm fun a => ∑ i ∈ range tl, x i * tO i a := by
    have e {a} (ha : a < nb) : ip (chi a) (lc tl x f) = ∑ i ∈ range tl, x i * tO i a := by rw [ipB.r fr (F.cr a ha)]; /-> ⊢ ∑ i ∈ range tl, x i * ip (chi a) (f i) = ∑ i ∈ range tl, x i * tO i a -/ exact sc fun i hi => by rw [O hi ha]
    exact sc fun a ha => sc fun b hb => by dsimp only; /-> a : ℕ;  ha : a < nb;  b : ℕ;  hb : b < nb  ⊢ ip (chi a) (lc tl x f) * Wm a b * ip (chi b) (lc tl x f) = (∑ i ∈ range tl, x i * tO i a) * Wm a b * ∑ i ∈ range tl, x i * tO i b -/ rw [e ha, e hb]
  rw [K.q fr Kf, W, ← qconj, ← qsub, ipB.l fr hq.rapid] at D
  --> D : 2 * ∑ i ∈ range tl, x i * ip (f i) q ≤ 1 * Bq q + 1 / 1 * quad tl (fun a b => tK (tnode a) (tnode b) - ∑ a_1 ∈ range nb, tO a a_1 * ∑ b_1 ∈ range nb, Wm a_1 b_1 * tO b b_1) x
  have P := quad_le ps x
  --> P : quad tl (fun i j => if j ≤ i then tM i j else tM j i) x ≤ quad tl (fun i j => if i = j then lac / twt i else 0) x
  have E : quad tl (fun i j => if j ≤ i then tM i j else tM j i) x = quad tl (fun i j => tK (tnode i) (tnode j) - ∑ a ∈ range nb, tO i a * ∑ b ∈ range nb, Wm a b * tO j b) x := by
    refine sc fun i hi => sc fun j hj => ?_; congr 2; simp only [tM]; split_ifs; rfl; swap; /-> i : ℕ;  hi : i < tl;  j : ℕ;  hj : j < tl;  h✝¹ : ¬j ≤ i;  h✝ : ¬i ≤ j  ⊢ 0 = tK (tnode i) (tnode j) - ∑ a ∈ range nb, tO i a * ∑ b ∈ range nb, Wm a b * tO j b -/ omega
    --> i : ℕ;  hi : i < tl;  j : ℕ;  hj : j < tl;  h✝¹ : ¬j ≤ i;  h✝ : i ≤ j
    --> ⊢ tK (tnode j) (tnode i) - ∑ a ∈ range nb, tO j a * tW i a = …
    rw [← Kf i hi j hj, ← Kf j hj i hi, K.symm (fr i hi) (fr j hj)]; congr 1; simp only [tW, mul_sum]; rw [sum_comm]
    --> ⊢ ∑ y ∈ range nb, ∑ x ∈ range nb, tO j x * (Wm x y * tO i y) = ∑ x ∈ range nb, ∑ i_1 ∈ range nb, tO i x * (Wm x i_1 * tO j i_1)
    exact sc fun a _ => sc fun b _ => by rw [show Wm a b = Wm b a by simp only [Wm, mul_comm]]; /-> a : ℕ;  x✝¹ : a < nb;  b : ℕ;  x✝ : b < nb  ⊢ tO j b * (Wm b a * tO i a) = tO i a * (Wm b a * tO j b) -/ ring
  rw [E, qdiag, sc (g := fun i => x i * ip (f i) q) fun i _ => by simp only [x]; field_simp] at P
  --> P : quad tl (fun i j => tK (tnode i) (tnode j) - ∑ a ∈ range nb, tO i a * ∑ b ∈ range nb, Wm a b * tO j b) x ≤ ∑ i ∈ range tl, x i * ip (f i) q
  have : S tl = lac * ∑ i ∈ range tl, x i * ip (f i) q := by rw [mul_sum]; /-> ⊢ S tl = ∑ i ∈ range tl, lac * (x i * ip (f i) q) -/ exact sc fun i _ => by simp only [x]; /-> i : ℕ;  x✝ : i < tl  ⊢ twt i * ip (f i) q ^ 2 = lac * (twt i * ip (f i) q / lac * ip (f i) q) -/ field_simp
  rw [lo, hi, this, show S 0 = 0 from rfl] at A
  --> A : ip (ind (ta 0) (tb 0)) Z ≤ lac * ∑ i ∈ range tl, x i * ip (f i) q - 0
  linarith [mul_le_mul_of_nonneg_left (show ∑ i ∈ range tl, x i * ip (f i) q ≤ Bq q by linarith) l0.le]
end
end

-- Module VX
def VX.Facts : Prop :=
  (∀ «c» : ℕ, «c» < (6 : ℕ) → (((0 : ℝ) < (Numerics.«th» «c»)) ∧ (((Numerics.«th» «c») ≤ ((((1 : ℝ) - (Numerics.«ept» «c»)) - ((Numerics.«rho») + (∑ «a» ∈ Finset.range (Numerics.«nb»), (Numerics.«rwt» «a»)))) - ((Numerics.«epc») + (Numerics.«lac»)))) ∧ (∀ «j» : ℕ, «j» < … (the rest restates the numerics in Lean)
section
noncomputable section
open MeasureTheory QM Real Finset Numerics
set_option maxHeartbeats 500000
def ell (j : ℕ) : Fn := lc nb (psi j) bchi
def Lam (c : ℕ) (u : Fn) := ∑ j ∈ range nl, (1 + bs c j / (1 + bs c j)) * ip (ell j) u^2
def VS (c : ℕ) (y : Space) (m : ℝ) := ∀ u, Trial u → ∑ r ∈ range (nr c), ip (ff c y r) u^2 ≤ (1 - ept c) * Bq u - wp UU u u + Lam c u + m * ip u u
def sqm (n : ℕ) (N : ℕ → ℕ → ℝ) (r q : ℕ) := ∑ i ∈ range n, N r i * N q i
def sym (N : ℕ → ℕ → ℝ) (r q : ℕ) := 1/2 * (N r q + N q r)
theorem sq_ok {n} (N : ℕ → ℕ → ℝ) (h : ∑ r ∈ range n, ∑ q ∈ range n, sqm n (sqm n (sqm n (sqm n (_root_.sym N)))) r q^2 ≤ 1) : psd n fun r q => (if r = q then 1 else 0) - N r q := fun x => by
  have s {N} (h : quad n (sqm n N) x ≤ ∑ i ∈ range n, x i^2) : quad n N x ≤ ∑ i ∈ range n, x i^2 := by
    unfold sqm at h; rw [qgram1 _ _ fun i r => N r i] at h
    --> h : ∑ i ∈ range n, (∑ a ∈ range n, x a * N a i) ^ 2 ≤ ∑ i ∈ range n, x i ^ 2
    have := sle (n := n) fun i _ => two_mul_le_add_sq (∑ a ∈ range n, x a * N a i) (x i)
    --> this : ∑ i ∈ range n, (2 * ∑ a ∈ range n, x a * N a i) * x i ≤ ∑ i ∈ range n, ((∑ a ∈ range n, x a * N a i) ^ 2 + x i ^ 2)
    rw [quad, sum_comm]; simp only [← sum_mul]; simp only [mul_assoc (2:ℝ), ← mul_sum, sum_add_distrib] at this; /-> this : 2 * ∑ i ∈ range n, (∑ a ∈ range n, x a * N a i) * x i ≤ ∑ x_1 ∈ range n, (∑ a ∈ range n, x a * N a x_1) ^ 2 + ∑ x_1 ∈ range n, x x_1 ^ 2  ⊢ ∑ x_1 ∈ range n, (∑ i ∈ range n, x i * N i x_1) * x x_1 ≤ ∑ i ∈ range n, x i ^ 2 -/ linarith
  have := s (s (s (s (le_of_sq_le_sq ((quad_sq_le x).trans (mul_le_of_le_one_left (sq_nonneg _) h)) (by positivity)))))
  --> this : quad n (sym N) x ≤ ∑ i ∈ range n, x i ^ 2
  have t : quad n (fun r q => N q r) x = quad n N x := by rw [quad, sum_comm]; /-> ⊢ ∑ y ∈ range n, ∑ x_1 ∈ range n, x x_1 * N y x_1 * x y = quad n N x -/ exact sc fun _ _ => sc fun _ _ => by ring
  unfold _root_.sym at this; rw [qmul, qadd, t] at this
  --> this : 1 / 2 * (quad n N x + quad n N x) ≤ ∑ i ∈ range n, x i ^ 2
  change 0 ≤ quad _ _ x; rw [qsub, qdiag]; simp only [one_mul]; /-> ⊢ 0 ≤ ∑ x_1 ∈ range n, x x_1 ^ 2 - quad n N x -/ linarith
structure FA : Prop where
  o : OB.Facts
  q : QB.Facts
  l : LV.Facts
  v : VX.Facts
  s : SP.Facts
theorem FA.green (F : FA) {c y m} (hc : c < 6) (m0 : 0 ≤ m) {O : ℕ → ℕ → ℝ} (hO : ∀ r < nr c, ∀ a < nb, ip (chi a) (ff c y r) = O r a)
    (H : ∀ x p : ℕ → ℝ, 2 * ∑ a ∈ range nb, p a * ∑ r ∈ range (nr c), x r * O r a + 1/th c * quad (nr c) (Gam c) x ≤
      ∑ r ∈ range (nr c), x r^2 + 1/th c * quad nb Wm (fun a => ∑ r ∈ range (nr c), x r * O r a) + quad nb (Am c) p + m * quad nb Sm p) : VS c y m := by
  intro u hu
  --> u : Space → ℝ;  hu : Trial u
  --> ⊢ ∑ r ∈ range (nr c), ip (ff c y r) u ^ 2 ≤ (1 - ept c) * Bq u - wp UU u u + Lam c u + m * ip u u
  obtain ⟨p, q, P, I, B, U, S, L⟩ := F.o.decomp hu
  --> p : ℕ → ℝ;  q : Space → ℝ;  P : Perp q
  --> I : ∀ (f : Space → ℝ), Rapid f → ip f u = ∑ a ∈ range nb, p a * ip (chi a) f + ip f q
  --> B : Bq u = quad nb Bm p + Bq q
  --> U : wp UU u u ≤ quad nb Fm p + (rho + ∑ a ∈ range nb, rwt a) * Bq q + wp UU q q
  --> S : quad nb Sm p ≤ ip u u;  L : ∀ b < nb, ∑ a ∈ range nb, p a * Bm a b = ip (bchi b) u
  obtain ⟨t0, t1, -⟩ := F.v.1 c hc
  --> t0 : 0 < th c;  t1 : th c ≤ 1 - ept c - (rho + ∑ a ∈ range nb, rwt a) - (epc + lac)
  let x (r) := ip (ff c y r) u
  have fr : ∀ r < nr c, Rapid (ff c y r) := fun r _ => F.l.fr hc y r
  have D := F.o.qdual P (lc_rapid (c := x) fr) t0
  --> D : 2 * ip (lc (nr c) x (ff c y)) q ≤ th c * Bq q + 1 / th c * (Ker 0 (lc (nr c) x (ff c y)) (lc (nr c) x (ff c y)) - quad nb Wm fun a => ip (chi a) (lc (nr c) x (ff c y)))
  have e {a} (ha : a < nb) : ip (chi a) (lc (nr c) x (ff c y)) = ∑ r ∈ range (nr c), x r * O r a := by rw [ipB.r fr (F.o.cr a ha)]; /-> ⊢ ∑ i ∈ range (nr c), x i * ip (chi a) (ff c y i) = ∑ r ∈ range (nr c), x r * O r a -/ exact sc fun r hr => by rw [hO r hr a ha]
  have W : (quad nb Wm fun a => ip (chi a) (lc (nr c) x (ff c y))) = quad nb Wm fun a => ∑ r ∈ range (nr c), x r * O r a := sc fun a ha => sc fun b hb => by dsimp only; /-> a : ℕ;  ha : a < nb;  b : ℕ;  hb : b < nb  ⊢ ip (chi a) (lc (nr c) x (ff c y)) * Wm a b * ip (chi b) (lc (nr c) x (ff c y)) = (∑ r ∈ range (nr c), x r * O r a) * Wm a b * ∑ r ∈ range (nr c), x r * O r b -/ rw [e ha, e hb]
  rw [W, (F.o.kb (by omega)).q (M := Gam c) fr fun r a q b => by
    --> P : Perp q✝;  I : ∀ (f : Space → ℝ), Rapid f → ip f u = ∑ a ∈ range nb, p a * ip (chi a) f + ip f q✝
    --> B : Bq u = quad nb Bm p + Bq q✝
    --> U : wp UU u u ≤ quad nb Fm p + (rho + ∑ a ∈ range nb, rwt a) * Bq q✝ + wp UU q✝ q✝
    --> D : 2 * ip (lc (nr c) x (ff c y)) q✝ ≤ th c * Bq q✝ + 1 / th c * (… - quad nb Wm fun a => ∑ r ∈ range (nr c), x r * O r a)
    --> r : ℕ;  a : r < nr c;  q : ℕ;  b : q < nr c  ⊢ Ker 0 (ff c y r) (ff c y q) = Gam c r q
    rw [Ker, KK, F.l.h0 hc a b, Gam]; congr 1; exact sc fun j hj => by rw [F.l.ht hc a b y (F.o.s (by omega) j hj)]] at D
  --> D : 2 * ip (lc (nr c) x (ff c y)) q ≤ th c * Bq q + 1 / th c * (quad (nr c) (Gam c) x - quad nb Wm fun a => ∑ r ∈ range (nr c), x r * O r a)
  have J := I _ (lc_rapid (c := x) fr)
  --> J : ip (lc (nr c) x (ff c y)) u = ∑ a ∈ range nb, p a * ip (chi a) (lc (nr c) x (ff c y)) + ip (lc (nr c) x (ff c y)) q
  rw [ipB.l fr hu.rapid, sc (n := nb) fun a ha => by rw [e ha]] at J
  --> J : ∑ i ∈ range (nr c), x i * ip (ff c y i) u = ∑ i ∈ range nb, p i * ∑ r ∈ range (nr c), x r * O r i + ip (lc (nr c) x (ff c y)) q
  have l : Lam c u = ∑ j ∈ range nl, (1 + bs c j / (1 + bs c j)) * (∑ a ∈ range nb, p a * lv j a)^2 := sc fun j _ => by
    --> j : ℕ;  x✝ : j < nl
    --> ⊢ (1 + bs c j / (1 + bs c j)) * ip (ell j) u ^ 2 = (1 + bs c j / (1 + bs c j)) * (∑ a ∈ range nb, p a * lv j a) ^ 2
    congr 2; simp only [lv]; rw [← swp, ell, ipB.l F.o.br hu.rapid]; /-> ⊢ ∑ i ∈ range nb, psi j i * ip (bchi i) u = ∑ a ∈ range nb, (∑ i ∈ range nb, p i * Bm i a) * psi j a -/ exact sc fun b hb => by rw [L b hb, mul_comm]
  have H := H x p
  --> H : 2 * ∑ a ∈ range nb, p a * ∑ r ∈ range (nr c), x r * O r a + 1 / th c * quad (nr c) (Gam c) x ≤ (∑ r ∈ range (nr c), x r ^ 2 + 1 / th c * quad nb Wm fun a => ∑ r ∈ range (nr c), x r * O r a) + quad nb (Am c) p + m * quad nb Sm p
  unfold Am at H; rw [qadd, qsub, qmul, qgram, ← l] at H
  --> H : … ≤ … + ((1 - ept c) * quad nb Bm p - quad nb Fm p + Lam c u) + m * quad nb Sm p
  rw [sc (n := nr c) (g := fun r => x r^2) fun r _ => (sq (x r)).symm] at J
  --> J : ∑ i ∈ range (nr c), x i ^ 2 = …
  change ∑ r ∈ range (nr c), x r^2 ≤ _
  --> ⊢ ∑ r ∈ range (nr c), x r ^ 2 ≤ (1 - ept c) * Bq u - wp UU u u + Lam c u + m * ip u u
  rw [B]; /-> ⊢ ∑ r ∈ range (nr c), x r ^ 2 ≤ (1 - ept c) * (quad nb Bm p + Bq q) - wp UU u u + Lam c u + m * ip u u -/ linarith [qbound F.o F.q P, mul_le_mul_of_nonneg_left S m0, mul_le_mul_of_nonneg_right t1 (F.o.bnn q)]
theorem FA.ov (F : FA) {c r a} (y : Space) (hc : c < 6) (hr : r < nr c) (ha : a < nb) : ip (chi a) (ff c y r) =
    yy (rch c r) (cx a 0 - y 0) (cx a 1 - y 1) (cx a 2 - y 2) * ∑ i ∈ range 8, PC c r a i * exp (-‖vec (cx a) - y‖^2 / (fs c i + cs a)) := by
  rw [ff, ipB.r (fun i hi => YG_r (F.l.s hc i hi)) (F.o.cr a ha), mul_sum]; refine sc fun i hi => ?_
  --> i : ℕ;  hi : i < 8  ⊢ cf c r i * ip (chi a) (YG (rch c r) (fs c i) y) = … * (PC c r a i * …)
  rw [chi, ip_YG _ _ (F.l.ch hc r hr) (F.l.s hc i hi) (F.o.c a ha), YG, yy_eq (F.l.ch hc r hr), GG, hk0, PC]; simp; /-> ⊢ cf c r i * ((fs c i / (fs c i + cs a)) ^ hl (rch c r) * (… * (hk (fs c i + cs a) 0 * …))) = yy (rch c r) (cx a 0 - y.ofLp 0) (cx a 1 - y.ofLp 1) (cx a 2 - y.ofLp 2) * (cf c r i * (fs c i / (fs c i + cs a)) ^ hl (rch c r) * hk (fs c i + cs a) 0 * rexp (-‖vec (cx a) - y‖ ^ 2 / (fs c i + cs a))) -/ ring
theorem FA.vertex (F : FA) {v} (hv : v < nv) (m0 : 0 ≤ vm v) : VS (ncl (vn v)) (vec fun k => ctr k (vid v k)) (vm v) := by
  obtain ⟨-, sy, N, -, -, V, -⟩ := F.v
  --> sy : ∀ a < nb, pe a < nb ∧ pe (pe a) = a ∧ sg (pe a) = -sg a
  --> N : ∀ n < nn, psd (nb + nb) fun i j => if i < nb then if j < nb then nA n i j else Iv i (j - nb) else if j < nb then Iv j (i - nb) else nB (ncl n) (nms n) (i - nb) (j - nb)
  --> V : ∀ v < nv, vn v + 1 < nn ∧ ncl (vn v) < 5 ∧ ncl (vn v + 1) = ncl (vn v) ∧ nms (vn v) ≤ vm v ∧ vm v < nms (vn v + 1) ∧ vok v ≤ 1
  obtain ⟨n1, c4, ce, l, r, ok⟩ := V v hv
  --> n1 : vn v + 1 < nn;  c4 : ncl (vn v) < 5;  ce : ncl (vn v + 1) = ncl (vn v);  l : nms (vn v) ≤ vm v
  --> r : vm v < nms (vn v + 1);  ok : vok v ≤ 1
  let c := ncl (vn v)
  let O (r a) := yy (rch c r) (cx a 0 - ctr 0 (vid v 0)) (cx a 1 - ctr 1 (vid v 1)) (cx a 2 - ctr 2 (vid v 2)) * ∑ i ∈ range 8, PC c r a i * (EX c 0 (vid v 0) a i * EX c 1 (vid v 1) a i * EX c 2 (vid v 2) a i)
  let S (r a) := O r a + sg a * O r (pe a)
  refine F.green (O := O) (by omega) m0 (fun r hr a ha => ?_) fun x p => ?_
  --> r : ℕ;  hr : r < nr (ncl (vn v));  a : ℕ;  ha : a < nb
  --> ⊢ ip (chi a) (ff (ncl (vn v)) (vec fun k => ctr k (vid v k)) r) = O r a
  · rw [F.ov _ (by omega) hr ha]; refine congrArg₂ _ rfl (sc fun i _ => congrArg _ ?_); simp only [EX, ← exp_add, dd_vec, dd, c]; congr 1; /-> i : ℕ;  x✝ : i < 8  ⊢ -((cx a 0 - ctr 0 (vid v 0)) * (cx a 0 - ctr 0 (vid v 0)) + (cx a 1 - ctr 1 (vid v 1)) * (cx a 1 - ctr 1 (vid v 1)) + (cx a 2 - ctr 2 (vid v 2)) * (cx a 2 - ctr 2 (vid v 2))) / (fs (ncl (vn v)) i + cs a) = -(cx a 0 - ctr 0 (vid v 0)) ^ 2 / (fs (ncl (vn v)) i + cs a) + -(cx a 1 - ctr 1 (vid v 1)) ^ 2 / (fs (ncl (vn v)) i + cs a) + -(cx a 2 - ctr 2 (vid v 2)) ^ 2 / (fs (ncl (vn v)) i + cs a) -/ ring
  --> x p : ℕ → ℝ
  --> ⊢ 2 * ∑ a ∈ range nb, p a * ∑ r ∈ range (nr (ncl (vn v))), x r * O r a + 1 / th (ncl (vn v)) * quad (nr (ncl (vn v))) (Gam (ncl (vn v))) x ≤ (∑ r ∈ range (nr (ncl (vn v))), x r ^ 2 + 1 / th (ncl (vn v)) * quad nb Wm fun a => ∑ r ∈ range (nr (ncl (vn v))), x r * O r a) + quad nb (Am (ncl (vn v))) p + vm v * quad nb Sm p
  have M (n) (z : ℕ → ℝ) {a} (ha : a < nb) : ∑ b ∈ range nb, Mn n a b * z b = ∑ j ∈ range (a+1-blo a), Md n (bof a + j) * z (blo a + j) := by
    simp only [Mn, sum_mul]; rw [sum_comm]; /-> ⊢ ∑ y ∈ range (a + 1 - blo a), ∑ x ∈ range nb, (if x = blo a + y then Md n (bof a + y) else 0) * z x = … -/ exact sc fun j hj => by simp [show blo a + j < nb by omega]
  have ok : psd (nr c) fun r q => (if r = q then 1 else 0) - (1/th c * Gam c r q + ∑ a ∈ range nb, S r a * ∑ b ∈ range nb, ((1 - vt v) * Mn (vn v) a b + vt v * Mn (vn v+1) a b) * S q b) := by
    refine psd_congr (sq_ok (fun r q => 1/th c * Gam c r q + ∑ a ∈ range nb, S r a * ∑ j ∈ range (a+1-blo a), (Md (vn v) (bof a+j) + vt v * dM (vn v) (bof a+j)) * S q (blo a+j)) ok) fun r _ q _ => congrArg _ (congrArg _ (sc fun a ha => congrArg (S r a * ·) ?_))
    --> r : ℕ;  x✝¹ : r < nr c;  q : ℕ;  x✝ : q < nr c;  a : ℕ;  ha : a < nb
    --> ⊢ ∑ j ∈ range (a + 1 - blo a), (Md (vn v) (bof a + j) + vt v * dM (vn v) (bof a + j)) * S q (blo a + j) = …
    change ∑ j ∈ range (a+1-blo a), (Md (vn v) (bof a+j) + vt v * dM (vn v) (bof a+j)) * S q (blo a+j) = _
    simp only [add_mul, sum_add_distrib, mul_assoc, ← mul_sum, M _ _ ha]; simp only [dM, sub_mul, sum_sub_distrib]; ring
  have ok := psd_one ok x
  --> ok : quad (nr c) (fun i j => 1 / th c * Gam c i j + ∑ a ∈ range nb, S i a * ∑ b ∈ range nb, … * S j b) x ≤ ∑ i ∈ range (nr c), x i ^ 2
  rw [qadd, qmul, qconj, qadd, qmul, qmul] at ok
  --> ok : 1 / th c * quad (nr c) (Gam c) x + (((1 - vt v) * quad nb (Mn (vn v)) fun a => ∑ i ∈ range (nr c), x i * S i a) + vt v * quad nb (Mn (vn v + 1)) fun a => ∑ i ∈ range (nr c), x i * S i a) ≤ ∑ i ∈ range (nr c), x i ^ 2
  let z (a) := ∑ r ∈ range (nr c), x r * S r a
  let o (a) := ∑ r ∈ range (nr c), x r * O r a
  have iv {a} (ha : a < nb) : ∑ i ∈ range nb, z i * Iv i a = o a := by
    obtain ⟨s1, s2, s3⟩ := sy a ha
    --> s1 : pe a < nb;  s2 : pe (pe a) = a;  s3 : sg (pe a) = -sg a
    have e (a) : z a = o a + sg a * o (pe a) := by simp only [z, o, S, mul_add, sum_add_distrib, mul_sum (a := sg a), mul_left_comm (sg a)]
    simp only [Iv, ← mul_div_assoc, ← sum_div, mul_sub, sum_sub_distrib]; simp [ha, s1]; rw [e, e, s2, s3]; field_simp; /-> ⊢ o a + sg a * o (pe a) - sg a * (o (pe a) + -(o a * sg a)) = o a * (1 + sg a ^ 2) -/ ring
  have K (n) (hn : n < nn) : 2 * ∑ a ∈ range nb, p a * o a ≤ quad nb (Mn n) z + 1/th (ncl n) * quad nb Wm o + (quad nb (Am (ncl n)) p + nms n * quad nb Sm p) := by
    have := psd_schur (n := nb) (m := nb) (A := nA n) (B := nB (ncl n) (nms n)) (C := Iv) (N n hn) z p
    --> this : 2 * ∑ i ∈ range nb, ∑ j ∈ range nb, z i * Iv i j * p j ≤ quad nb (nA n) z + quad nb (nB (ncl n) (nms n)) p
    unfold nA nB IW WI at this
    --> this : … ≤ quad nb (fun i j => Mn n i j + 1 / th (ncl n) * ∑ a ∈ range nb, Iv i a * ∑ b ∈ range nb, Wm a b * Iv j b) z + quad nb (fun a b => Am (ncl n) a b + nms n * Sm a b) p
    rw [qadd, qadd, qmul, qmul, qconj, sum_comm, sc fun a ha => by rw [← sum_mul, iv ha, mul_comm]] at this
    --> this : 2 * ∑ i ∈ range nb, p i * o i ≤ (quad nb (Mn n) z + 1 / th (ncl n) * quad nb Wm fun a => ∑ i ∈ range nb, z i * Iv i a) + (quad nb (Am (ncl n)) p + nms n * quad nb Sm p)
    rwa [show quad nb Wm o = quad nb Wm fun a => ∑ i ∈ range nb, z i * Iv i a from sc fun a ha => sc fun b hb => by dsimp only; /-> a : ℕ;  ha : a < nb;  b : ℕ;  hb : b < nb  ⊢ o a * Wm a b * o b = (∑ i ∈ range nb, z i * Iv i a) * Wm a b * ∑ i ∈ range nb, z i * Iv i b -/ rw [iv ha, iv hb]]
  have d := sub_pos.2 (l.trans_lt r)
  --> d : 0 < nms (vn v + 1) - nms (vn v)
  have t0 : 0 ≤ vt v := div_nonneg (by linarith) d.le
  have t1 : 0 ≤ 1 - vt v := sub_nonneg.2 ((div_le_one d).2 (by linarith))
  have te : vt v * (nms (vn v+1) - nms (vn v)) = vm v - nms (vn v) := div_mul_cancel₀ _ d.ne'
  have a := mul_le_mul_of_nonneg_left (K (vn v) (by omega)) t1
  --> a : (1 - vt v) * (2 * ∑ a ∈ range nb, p a * o a) ≤ (1 - vt v) * (quad nb (Mn (vn v)) z + 1 / th (ncl (vn v)) * quad nb Wm o + (quad nb (Am (ncl (vn v))) p + nms (vn v) * quad nb Sm p))
  have b := mul_le_mul_of_nonneg_left (K _ n1) t0
  --> b : vt v * (2 * ∑ a ∈ range nb, p a * o a) ≤ vt v * (quad nb (Mn (vn v + 1)) z + 1 / th (ncl (vn v + 1)) * quad nb Wm o + (quad nb (Am (ncl (vn v + 1))) p + nms (vn v + 1) * quad nb Sm p))
  rw [ce] at b; simp only [z, o, c] at a b ok; linear_combination a + b + ok + quad nb Sm p * te
theorem FA.far (F : FA) (m0 : 0 ≤ mf) {y} {d : ℕ → ℝ} (hd : ∀ a, d a ≤ ‖y - vec (cx a)‖^2) (H : 1/th 5 * Gam 5 0 0 + ∑ a ∈ range nb, wf a * fO a (d a)^2 ≤ 1) : VS 5 y mf := by
  obtain ⟨-, -, -, N, ⟨n1, ch, w⟩, -⟩ := F.v
  --> N : psd (nb + nb) fun i j => if i < nb then if j < nb then fA i j else fI i (j - nb) else if j < nb then fI j (i - nb) else nB 5 mf (i - nb) (j - nb)
  --> n1 : nr 5 = 1;  ch : rch 5 0 = 0;  w : ∀ a < nb, 0 ≤ wf a
  refine F.green (O := fun r a => ip (chi a) (ff 5 y r)) (by omega) m0 (fun _ _ _ _ => rfl) fun x p => ?_
  --> x p : ℕ → ℝ
  --> ⊢ 2 * ∑ a ∈ range nb, p a * ∑ r ∈ range (nr 5), x r * ip (chi a) (ff 5 y r) + 1 / th 5 * quad (nr 5) (Gam 5) x ≤ (∑ r ∈ range (nr 5), x r ^ 2 + 1 / th 5 * quad nb Wm fun a => ∑ r ∈ range (nr 5), x r * ip (chi a) (ff 5 y r)) + quad nb (Am 5) p + mf * quad nb Sm p
  have := psd_schur (n := nb) (m := nb) (A := fA) (B := nB 5 mf) (C := fI) N (fun a => x 0 * ip (chi a) (ff 5 y 0)) p
  --> this : 2 * ∑ i ∈ range nb, ∑ j ∈ range nb, x 0 * ip (chi i) (ff 5 y 0) * fI i j * p j ≤ (quad nb fA fun a => x 0 * ip (chi a) (ff 5 y 0)) + quad nb (nB 5 mf) p
  unfold fA nB at this
  --> this : … ≤ (quad nb (fun a b => (if a = b then wf a else 0) + 1 / th 5 * Wm a b) …) + quad nb (fun a b => Am 5 a b + mf * Sm a b) p
  rw [qadd, qadd, qmul, qmul, qdiag, sc (g := fun a => p a * (x 0 * ip (chi a) (ff 5 y 0))) fun a ha => by simp [fI, ha]; ring] at this
  --> this : 2 * ∑ i ∈ range nb, p i * (x 0 * ip (chi i) (ff 5 y 0)) ≤ (∑ a ∈ range nb, wf a * (x 0 * ip (chi a) (ff 5 y 0)) ^ 2 + 1 / th 5 * quad nb Wm …) + (quad nb (Am 5) p + mf * quad nb Sm p)
  have b : ∑ a ∈ range nb, wf a * (x 0 * ip (chi a) (ff 5 y 0))^2 ≤ x 0^2 * ∑ a ∈ range nb, wf a * fO a (d a)^2 := by
    rw [mul_sum]; refine sle fun a ha => ?_; rw [mul_pow, mul_left_comm, ← sq_abs (ip _ _)]
    --> a : ℕ;  ha : a < nb
    --> ⊢ x 0 ^ 2 * (wf a * |ip (chi a) (ff 5 y 0)| ^ 2) ≤ x 0 ^ 2 * (wf a * fO a (d a) ^ 2)
    have := w a ha; gcongr
    --> this : 0 ≤ wf a  ⊢ |ip (chi a) (ff 5 y 0)| ≤ fO a (d a)
    have y0 : 0 ≤ yn 0 := sqrt_nonneg _
    rw [F.ov y (by omega) (by omega) ha, ch, fO, abs_mul, show yy 0 _ _ _ = yn 0 by simp [yy], abs_of_nonneg y0]
    --> ⊢ yn 0 * |∑ i ∈ range 8, PC 5 0 a i * rexp (-‖vec (cx a) - y‖ ^ 2 / (fs 5 i + cs a))| ≤ yn 0 * ∑ i ∈ range 8, |PC 5 0 a i| * rexp (-d a / (fs 5 i + cs a))
    refine mul_le_mul_of_nonneg_left ((abs_sum_le_sum_abs _ _).trans (sle fun i hi => ?_)) y0
    --> i : ℕ;  hi : i < 8
    --> ⊢ |PC 5 0 a i * rexp (-‖vec (cx a) - y‖ ^ 2 / (fs 5 i + cs a))| ≤ |PC 5 0 a i| * rexp (-d a / (fs 5 i + cs a))
    have := F.l.s (c := 5) (by omega) i hi; have := F.o.c a ha
    --> this✝ : 0 < fs 5 i;  this : 0 < cs a
    rw [abs_mul, abs_exp, norm_sub_rev]; gcongr; /-> ⊢ d a ≤ ‖y - vec (cx a)‖ ^ 2 -/ exact hd a
  rw [n1, show quad 1 (Gam 5) x = x 0 * Gam 5 0 0 * x 0 by simp [quad]]; simp only [sum_range_one]
  --> ⊢ 2 * ∑ x_1 ∈ range nb, p x_1 * (x 0 * ip (chi x_1) (ff 5 y 0)) + 1 / th 5 * (x 0 * Gam 5 0 0 * x 0) ≤ (x 0 ^ 2 + 1 / th 5 * quad nb Wm fun a => x 0 * ip (chi a) (ff 5 y 0)) + quad nb (Am 5) p + mf * quad nb Sm p
  linarith [mul_le_mul_of_nonneg_left H (sq_nonneg (x 0))]
end
end

-- Module CE
def CE.Facts : Prop :=
  (((0 : ℕ) < (Numerics.«en»)) ∧ (((0 : ℝ) ≤ (Numerics.«mf»)) ∧ ((∀ «j» : ℕ, «j» < (Numerics.«nl») → (∀ «e» : ℕ, «e» < (Numerics.«nw») → (((0 : ℝ) ≤ (Numerics.«wg» «j» «e»)) ∧ ((0 : ℝ) < (Numerics.«ws» «j» «e»))))) ∧ (∀ «k» : ℕ, «k» < (3 : ℕ) → (((Numerics.«ea» (0 : ℕ) «k») ≤ … (the rest restates the numerics in Lean)
section
noncomputable section
open MeasureTheory QM Real Finset Numerics
set_option maxHeartbeats 500000
def MM : Fn := fun y => m0 + lc nm mq mG y
def OM (j : ℕ) : Fn := fun y => Om j (‖y - vec (wx j)‖^2)
def QQ (y : Space) := ∃ c < 6, (∀ j < nl, bs c j ≤ OM j y) ∧ ∀ u, Test u → wp (pole y) u u ≤ (1 - 42*dnu) * kin u u - wp UU u u + MM y * ip u u + Lam c u
theorem Om_le (C : CE.Facts) {j d e} (hj : j < nl) (d0 : 0 ≤ d) (h : d ≤ e) : Om j d ≤ Om j e := sle fun i hi => by
  --> ⊢ wg j i * (1 - rexp (-d / ws j i)) ^ 6 ≤ wg j i * (1 - rexp (-e / ws j i)) ^ 6
  obtain ⟨a, b⟩ := C.1.2.2.1 j hj i hi
  --> a : 0 ≤ wg j i;  b : 0 < ws j i
  have : 0 ≤ 1 - exp (-d / ws j i) := by rw [sub_nonneg, exp_le_one_iff]; /-> ⊢ -d / ws j i ≤ 0 -/ exact div_nonpos_of_nonpos_of_nonneg (by linarith) b.le
  gcongr
theorem FA.farQ (F : FA) {y} (v : VS 5 y mf) (m : mf + MS 5 ≤ MM y) (o : ∀ j < nl, bs 5 j ≤ OM j y) : QQ y := ⟨5, by omega, o, fun u hu => by
  --> ⊢ wp (pole y) u u ≤ (1 - 42 * dnu) * kin u u - wp UU u u + MM y * ip u u + Lam 5 u
  have a := v u hu.trial
  --> a : ∑ r ∈ range (nr 5), ip (ff 5 y r) u ^ 2 ≤ (1 - ept 5) * Bq u - wp UU u u + Lam 5 u + mf * ip u u
  have b := mul_le_mul_of_nonneg_right m (ip_nn u)
  --> b : (mf + MS 5) * ip u u ≤ MM y * ip u u
  simp only [MS, Bq, ept] at a b
  --> a : … ≤ (1 - (se 5 + dl 5 / et 5 + 42 * dnu)) * (kin u u + kap * ip u u) - wp UU u u + Lam 5 u + mf * ip u u
  --> b : (mf + (se 5 * sk 5 ^ 2 + (1 - (se 5 + dl 5 / et 5 + 42 * dnu)) * kap)) * ip u u ≤ MM y * ip u u
  linarith [F.l.level (c := 5) (by omega) y hu, F.l.exact (c := 5) (by omega) (by omega) y u]⟩
theorem FA.cell (F : FA) (C : CE.Facts) {n y} (hn : n < en) (z : ech n = 0) (hy : y ∈ bx (ea n) (eb n)) : QQ y := by
  have ok := ((C.2.2.1 n hn).resolve_right fun h => by have := h.1; omega).2
  generalize elf n = l at ok; generalize eh 0 (eid l 0) = h at ok
  --> l : ℕ;  h : ℝ
  obtain ⟨c5, h0, box, o, V, K⟩ := ok
  --> c5 : ecl l < 6;  h0 : 0 < h
  --> box : ∀ k < 3, eh k (eid l k) = h ∧ ctr k (eid l k) - h / 2 ≤ ea n k ∧ eb n k ≤ ctr k (eid l k) + h / 2
  --> o : ∀ j < nl, bs (ecl l) j = 0 ∨ bs (ecl l) j ≤ Om j (dd (near (ea n 0) (eb n 0) (wx j 0)) (near (ea n 1) (eb n 1) (wx j 1)) (near (ea n 2) (eb n 2) (wx j 2)))
  --> V : ∀ j < 27, (∀ k < 3, eh k (vid (ev l j) k) = h ∧ ctr k (vid (ev l j) k) = ctr k (eid l k) + h * oj j k) ∧ (if ecl l < 5 then vm (ev l j) else mf) + MS (ecl l) + cerr l ≤ vu (ev l j)
  --> K : (ecl l < 5 ∧ h = hh (ecl l) ∧ ∀ j < 27, ev l j < nv ∧ 0 ≤ vm (ev l j) ∧ ncl (vn (ev l j)) = ecl l) ∨ ecl l = 5 ∧ 1 / th 5 * Gam 5 0 0 + ∑ a ∈ range nb, wf a * fO a (dd (near (ea n 0) (eb n 0) (cx a 0)) (near (ea n 1) (eb n 1) (cx a 1)) (near (ea n 2) (eb n 2) (cx a 2))) ^ 2 ≤ 1
  have o : ∀ j < nl, bs (ecl l) j ≤ OM j y := fun j hj => by
    --> j : ℕ;  hj : j < nl  ⊢ bs (ecl l) j ≤ OM j y
    rcases o j hj with a | a
    --> a : bs (ecl l) j = 0
    · exact le_trans (by simp [a, Om]) (Om_le C hj le_rfl (sq_nonneg _))
    --> a : bs (ecl l) j ≤ Om j (dd (near (ea n 0) (eb n 0) (wx j 0)) (near (ea n 1) (eb n 1) (wx j 1)) (near (ea n 2) (eb n 2) (wx j 2)))
    · exact a.trans (Om_le C hj (by simp only [dd, ← sq]; positivity) (bx_dist hy _).1)
  let t : Space := .toLp 2 fun k => (y k - ctr k (eid l k)) / h
  have ty (k : Fin 3) : y k = ctr k (eid l k) + h * t k := by simp only [t]; field_simp; /-> ⊢ y.ofLp k = ctr (↑k) (eid l ↑k) + (y.ofLp k - ctr (↑k) (eid l ↑k)) -/ ring
  have ht (k) : |t k| ≤ 1/2 := by
    obtain ⟨a, b⟩ := hy k; obtain ⟨-, c, d⟩ := box k k.2; dsimp only at a b; rw [ty] at a b
    --> a : ea n ↑k ≤ ctr (↑k) (eid l ↑k) + h * t.ofLp k;  b : ctr (↑k) (eid l ↑k) + h * t.ofLp k < eb n ↑k
    --> c : ctr (↑k) (eid l ↑k) - h / 2 ≤ ea n ↑k;  d : eb n ↑k ≤ ctr (↑k) (eid l ↑k) + h / 2
    rw [abs_le]; /-> ⊢ -(1 / 2) ≤ t.ofLp k ∧ t.ofLp k ≤ 1 / 2 -/ constructor <;> nlinarith only [a, b, c, d, h0]
  clear_value t
  have oe (j) (k : Fin 3) : oj j k = o3 j k := by fin_cases k <;> simp [oj, o3]
  have M : ∑ j ∈ range 27, l3 j t * vu (ev l j) ≤ MM y + cerr l := by
    simp only [vu, mul_add, sum_add_distrib, ← sum_mul, l3_sum, one_mul, MM, add_assoc, add_le_add_iff_left, mul_sum]
    --> ⊢ ∑ x ∈ range 27, ∑ i ∈ range nm, l3 x t * (mc i * (gH 0 (vid (ev l x) 0) i * gH 1 (vid (ev l x) 1) i * gH 2 (vid (ev l x) 2) i)) ≤ lc nm mq mG y + cerr l
    rw [sum_comm, lc, cerr, ← sum_add_distrib]; refine sle fun i hi => ?_
    --> i : ℕ;  hi : i < nm
    --> ⊢ ∑ x ∈ range 27, … ≤ mq i * mG i y + |mc i| * (gE 0 (eid l 0) i * gE 1 (eid l 1) i * gE 2 (eid l 2) i - gS 0 (eid l 0) i * gS 1 (eid l 1) i * gS 2 (eid l 2) i)
    have s := F.o.m i hi
    --> s : 0 < ms i
    let P (k : Fin 3) := ∑ j ∈ range 3, lam j (t k) * ghat (ms i) h (ctr k (eid l k) - mx i k + h * (j-1))
    let g (k : Fin 3) := g1n (ms i) (ctr k (eid l k) - mx i k + h * t k)
    have B (k : Fin 3) : |g k| ≤ gS k (eid l k) i ∧ |P k - g k| ≤ gE k (eid l k) i - gS k (eid l k) i := by
      simp only [gE, gS, (box k k.2).1, add_sub_cancel_left]; /-> ⊢ |g k| ≤ gsup (ms i) h (ctr (↑k) (eid l ↑k) - mx i ↑k) ∧ |P k - g k| ≤ gerr (ms i) h (ctr (↑k) (eid l ↑k) - mx i ↑k) -/ exact ⟨(gsup_le s h0 (ht k)).1, gerr_le _ s h0 (ht k)⟩
    have mu {g p s e g' p' s' e' : ℝ} (a : |g| ≤ s ∧ |p-g| ≤ e-s) (b : |g'| ≤ s' ∧ |p'-g'| ≤ e'-s') : |g*g'| ≤ s*s' ∧ |p*p'-g*g'| ≤ e*e'-s*s' := by
      simp only [← norm_eq_abs] at a b ⊢
      --> a : ‖g‖ ≤ s ∧ ‖p - g‖ ≤ e - s;  b : ‖g'‖ ≤ s' ∧ ‖p' - g'‖ ≤ e' - s'
      --> ⊢ ‖g * g'‖ ≤ s * s' ∧ ‖p * p' - g * g'‖ ≤ e * e' - s * s'
      refine ⟨norm_mul_le_of_le a.1 b.1, le_trans (le_of_eq (congrArg _ (by ring))) ((norm_add_le_of_le (norm_mul_le_of_le a.2 b.2) (norm_add_le_of_le (norm_mul_le_of_le a.1 b.2) (norm_mul_le_of_le a.2 b.1))).trans (by linarith))⟩
    have b := (mu (mu (B 0) (B 1)) (B 2)).2
    --> b : |P 0 * P 1 * P 2 - g 0 * g 1 * g 2| ≤ gE (↑0) (eid l ↑0) i * gE (↑1) (eid l ↑1) i * gE (↑2) (eid l ↑2) i - gS (↑0) (eid l ↑0) i * gS (↑1) (eid l ↑1) i * gS (↑2) (eid l ↑2) i
    have e1 : ∑ j ∈ range 27, l3 j t * (mc i * (gH 0 (vid (ev l j) 0) i * gH 1 (vid (ev l j) 1) i * gH 2 (vid (ev l j) 2) i)) = mc i * (P 0 * P 1 * P 2) := by
      simp only [P]; rw [← sum27, mul_sum]; refine sc fun j hj => ?_
      --> j : ℕ;  hj : j < 27
      --> ⊢ … = mc i * (lam (j / 9) (t.ofLp 0) * ghat (ms i) h (ctr (↑0) (eid l ↑0) - mx i ↑0 + h * (↑(j / 9) - 1)) * (lam (j / 3 % 3) (t.ofLp 1) * ghat (ms i) h (ctr (↑1) (eid l ↑1) - mx i ↑1 + h * (↑(j / 3 % 3) - 1))) * (lam (j % 3) (t.ofLp 2) * ghat (ms i) h (ctr (↑2) (eid l ↑2) - mx i ↑2 + h * (↑(j % 3) - 1))))
      have e (k) (hk : k < 3) : gH k (vid (ev l j) k) i = ghat (ms i) h (ctr k (eid l k) - mx i k + h * oj j k) := by
        rw [gH, ((V j hj).1 k hk).1, ((V j hj).1 k hk).2]; congr 1; /-> ⊢ ctr k (eid l k) + h * oj j k - mx i k = ctr k (eid l k) - mx i k + h * oj j k -/ ring
      simp [e, oj, l3]; ring
    have e2 : mq i * mG i y = mc i * (g 0 * g 1 * g 2) := by
      rw [mG, GG, hk0, mc, mul_assoc]; simp only [g, g1n, ← exp_add, dd_eq, dd, ty, vec_ap]; congr 3; ring
    rw [e1, e2]
    --> ⊢ mc i * (P 0 * P 1 * P 2) ≤ mc i * (g 0 * g 1 * g 2) + …
    have := (le_abs_self (mc i * _)).trans ((abs_mul _ _).trans_le (mul_le_mul_of_nonneg_left b (abs_nonneg _)))
    --> this : mc i * (P 0 * P 1 * P 2 - g 0 * g 1 * g 2) ≤ |mc i| * (gE (↑0) (eid l ↑0) i * gE (↑1) (eid l ↑1) i * gE (↑2) (eid l ↑2) i - gS (↑0) (eid l ↑0) i * gS (↑1) (eid l ↑1) i * gS (↑2) (eid l ↑2) i)
    simp only [Fin.val_zero, Fin.val_one, Fin.val_two] at this; /-> this : … ≤ |mc i| * (gE 0 (eid l 0) i * gE 1 (eid l 1) i * gE 2 (eid l 2) i - gS 0 (eid l 0) i * gS 1 (eid l 1) i * gS 2 (eid l 2) i) -/ linarith
  have M' := sle fun j hj => mul_le_mul_of_nonneg_left (V j hj).2 (l3_nn ht j)
  --> M' : ∑ i ∈ range 27, l3 i t * ((if ecl l < 5 then vm (ev l i) else mf) + MS (ecl l) + cerr l) ≤ ∑ i ∈ range 27, l3 i t * vu (ev l i)
  simp only [mul_add, sum_add_distrib, ← sum_mul, l3_sum, one_mul] at M'
  --> M' : (∑ x ∈ range 27, l3 x t * if ecl l < 5 then vm (ev l x) else mf) + MS (ecl l) + cerr l ≤ …
  rcases K with ⟨c4, rfl, K⟩ | ⟨c4, K⟩
  --> c4 : ecl l < 5;  K : ∀ j < 27, ev l j < nv ∧ 0 ≤ vm (ev l j) ∧ ncl (vn (ev l j)) = ecl l
  --> h0 : 0 < hh (ecl l)
  --> box : ∀ k < 3, eh k (eid l k) = hh (ecl l) ∧ ctr k (eid l k) - hh (ecl l) / 2 ≤ ea n k ∧ eb n k ≤ ctr k (eid l k) + hh (ecl l) / 2
  --> V : ∀ j < 27, (∀ k < 3, eh k (vid (ev l j) k) = hh (ecl l) ∧ ctr k (vid (ev l j) k) = ctr k (eid l k) + hh (ecl l) * oj j k) ∧ …
  --> ty : ∀ (k : Fin 3), y.ofLp k = ctr (↑k) (eid l ↑k) + hh (ecl l) * t.ofLp k
  · refine ⟨_, c5, o, fun u hu => ?_⟩
    --> u : Space → ℝ;  hu : Test u
    --> ⊢ wp (pole y) u u ≤ (1 - 42 * dnu) * kin u u - wp UU u u + MM y * ip u u + Lam (ecl l) u
    simp only [c4, if_true] at M'
    --> M' : ∑ x ∈ range 27, l3 x t * vm (ev l x) + MS (ecl l) + cerr l ≤ ∑ i ∈ range 27, l3 i t * vu (ev l i)
    have v (j) (hj : j < 27) : VS (ecl l) (y + hh (ecl l) • (o3 j - t)) (vm (ev l j)) := by
      have := F.vertex (K j hj).1 (K j hj).2.1
      --> this : VS (ncl (vn (ev l j))) (vec fun k => ctr k (vid (ev l j) k)) (vm (ev l j))
      rw [(K j hj).2.2] at this; convert this using 1; ext k
      --> this : VS (ecl l) (vec fun k => ctr k (vid (ev l j) k)) (vm (ev l j));  k : Fin 3
      --> ⊢ (y + hh (ecl l) • (o3 j - t)).ofLp k = (vec fun k => ctr k (vid (ev l j) k)).ofLp k
      simp [((V j hj).1 k k.2).2, oe, ty]; /-> ⊢ ctr (↑k) (eid l ↑k) + hh (ecl l) * t.ofLp k + hh (ecl l) * ((o3 j).ofLp k - t.ofLp k) = ctr (↑k) (eid l ↑k) + hh (ecl l) * (o3 j).ofLp k -/ ring
    have a := sle fun j hj => mul_le_mul_of_nonneg_left (v j hj u hu.trial) (l3_nn ht j)
    --> a : ∑ i ∈ range 27, l3 i t * ∑ r ∈ range (nr (ecl l)), ip (ff (ecl l) (y + hh (ecl l) • (o3 i - t)) r) u ^ 2 ≤ ∑ i ∈ range 27, l3 i t * ((1 - ept (ecl l)) * Bq u - wp UU u u + Lam (ecl l) u + vm (ev l i) * ip u u)
    simp only [mul_add, sum_add_distrib, ← mul_assoc _ (vm _), ← sum_mul, l3_sum, one_mul] at a
    --> a : … ≤ … + (∑ i ∈ range 27, l3 i t * vm (ev l i)) * ip u u
    have b := mul_le_mul_of_nonneg_right (M'.trans M) (ip_nn u)
    --> b : (∑ x ∈ range 27, l3 x t * vm (ev l x) + MS (ecl l) + cerr l) * ip u u ≤ (MM y + cerr l) * ip u u
    simp only [MS, Bq, ept] at a b
    --> a : … ≤ (1 - (se (ecl l) + dl (ecl l) / et (ecl l) + 42 * dnu)) * (kin u u + kap * ip u u) - wp UU u u + Lam (ecl l) u + …
    --> b : (… + (se (ecl l) * sk (ecl l) ^ 2 + (1 - (se (ecl l) + dl (ecl l) / et (ecl l) + 42 * dnu)) * kap) + cerr l) * ip u u ≤ (MM y + cerr l) * ip u u
    linarith [F.l.level c5 y hu, F.l.interp c5 F.s c4 y ht hu]
  --> c4 : ecl l = 5
  --> K : 1 / th 5 * Gam 5 0 0 + ∑ a ∈ range nb, wf a * fO a (dd (near (ea n 0) (eb n 0) (cx a 0)) (near (ea n 1) (eb n 1) (cx a 1)) (near (ea n 2) (eb n 2) (cx a 2))) ^ 2 ≤ 1
  · rw [c4] at o M'; simp only [lt_irrefl, if_false, ← sum_mul, l3_sum] at M'
    --> o : ∀ j < nl, bs 5 j ≤ OM j y;  M' : 1 * mf + MS 5 + cerr l ≤ ∑ i ∈ range 27, l3 i t * vu (ev l i)
    exact F.farQ (F.far C.1.2.1 (fun a => (bx_dist hy (cx a)).1) K) (by linarith) o
theorem FA.half (F : FA) (C : CE.Facts) {y : Space} (z : 0 ≤ y 2) : QQ y := by
  by_cases o : ∃ k, eR ≤ |y k|
  --> o : ∃ k, eR ≤ |y.ofLp k|
  · obtain ⟨a, b, c⟩ := C.2.1
    --> a : ∀ j < nl, bs 5 j ≤ Om j (max 0 (eR - ∑ k ∈ range 3, |wx j k|) ^ 2)
    --> b : mf + MS 5 + ∑ i ∈ range nm, |mq i| * hk (ms i) (max 0 (eR - ∑ k ∈ range 3, |mx i k|) ^ 2) ≤ m0
    --> c : 1 / th 5 * Gam 5 0 0 + ∑ a ∈ range nb, wf a * fO a (max 0 (eR - ∑ k ∈ range 3, |cx a k|) ^ 2) ^ 2 ≤ 1
    refine F.farQ (F.far C.1.2.1 (fun a => out_dist o (cx a)) c) ?_ fun j hj => (a j hj).trans (Om_le C hj (sq_nonneg _) (out_dist o _))
    --> ⊢ mf + MS 5 ≤ MM y
    have := sle fun i hi => mul_le_mul (neg_le_abs (mq i)) (hk_anti (F.o.m i hi) (out_dist o (mx i))) (hk_pos (F.o.m i hi) _).le (abs_nonneg _)
    --> this : ∑ i ∈ range nm, -mq i * hk (ms i) (‖y - vec (mx i)‖ ^ 2) ≤ ∑ i ∈ range nm, |mq i| * hk (ms i) (max 0 (eR - ∑ k ∈ range 3, |mx i k|) ^ 2)
    simp only [neg_mul, sum_neg_distrib] at this; simp only [MM, lc, mG, GG]; /-> this : -∑ x ∈ range nm, mq x * hk (ms x) (‖y - vec (mx x)‖ ^ 2) ≤ …  ⊢ mf + MS 5 ≤ m0 + ∑ i ∈ range nm, mq i * hk (ms i) (‖y - vec (mx i)‖ ^ 2) -/ linarith
  --> o : ¬∃ k, eR ≤ |y.ofLp k|
  refine down_ind (P := fun n => y ∈ bx (ea n) (eb n) → QQ y) (fun n hn ih m => ?_) 0 C.1.1 fun k => ?_
  --> n : ℕ;  hn : n < en;  ih : ∀ m < en, n < m → y ∈ bx (ea m) (eb m) → QQ y;  m : y ∈ bx (ea n) (eb n)
  · rcases C.2.2.1 n hn with a | ⟨a, b, s⟩
    · exact F.cell C hn a.1 m
    --> a : n < ech n;  b : ech n + 1 < en
    --> s : eax n < 3 ∧ ea n (eax n) ≤ eb (ech n) (eax n) ∧ eb (ech n) (eax n) ≤ eb n (eax n) ∧ ea (ech n + 1) (eax n) = eb (ech n) (eax n) ∧ ∀ k < 3, ea (ech n) k = ea n k ∧ eb (ech n + 1) k = eb n k ∧ (k = eax n ∨ eb (ech n) k = eb n k ∧ ea (ech n + 1) k = ea n k)
    have S := Split.mem (a := ea) (b := eb) s y
    --> S : (y ∈ bx (ea (ech n)) (eb (ech n)) ↔ y ∈ bx (ea n) (eb n) ∧ y.ofLp ⟨eax n, ⋯⟩ < eb (ech n) (eax n)) ∧ (y ∈ bx (ea (ech n + 1)) (eb (ech n + 1)) ↔ y ∈ bx (ea n) (eb n) ∧ ¬y.ofLp ⟨eax n, ⋯⟩ < eb (ech n) (eax n))
    by_cases l : y ⟨eax n, s.1⟩ < eb (ech n) (eax n)
    --> l : y.ofLp ⟨eax n, ⋯⟩ < eb (ech n) (eax n)
    exacts [ih _ (by omega) a (S.1.2 ⟨m, l⟩), ih _ b (by omega) (S.2.2 ⟨m, l⟩)]
  --> k : Fin 3  ⊢ y.ofLp k ∈ Set.Ico ((fun k => ea 0 ↑k) k) ((fun k => eb 0 ↑k) k)
  · have a := abs_lt.1 (not_le.1 (not_exists.1 o k)); have b := C.1.2.2.2 k k.2
    --> a : -eR < y.ofLp k ∧ y.ofLp k < eR;  b : (ea 0 ↑k ≤ if ↑k = 2 then 0 else -eR) ∧ eR ≤ eb 0 ↑k
    refine ⟨b.1.trans ?_, a.2.trans_le b.2⟩; split_ifs with e
    --> e : ↑k = 2  ⊢ 0 ≤ y.ofLp k
    · rwa [show k = 2 from Fin.ext e]
    --> e : ¬↑k = 2  ⊢ -eR ≤ y.ofLp k
    · exact a.1.le
def mir : Space ≃ₗᵢ[ℝ] Space := LinearIsometryEquiv.piLpCongrRight 2 fun k : Fin 3 => if k = 2 then LinearIsometryEquiv.neg ℝ else .refl ℝ ℝ
theorem mir_ap (x : Space) (k) : mir x k = if k = 2 then -x k else x k := by simp [mir]; split <;> rfl
theorem mir_sum {n} {p : ℕ → ℕ} {s q : ℕ → ℝ} {X : ℕ → ℕ → ℝ} (f : ℝ → ℝ → ℝ) (h : ∀ i < n, p i < n ∧ p (p i) = i ∧ s (p i) = s i ∧ X (p i) 0 = X i 0 ∧ X (p i) 1 = X i 1 ∧ X (p i) 2 = -X i 2)
    (e : ∀ i < n, q (p i) = q i) (x) : ∑ i ∈ range n, q i * f (s i) (‖mir x - vec (X i)‖^2) = ∑ i ∈ range n, q i * f (s i) (‖x - vec (X i)‖^2) := by
  have a (i) (hi : i ∈ range n) := mem_range.2 (h i (mem_range.1 hi)).1
  --> a : ∀ i ∈ range n, p i ∈ range n
  have b (i) (hi : i ∈ range n) := (h i (mem_range.1 hi)).2.1
  --> b : ∀ i ∈ range n, p (p i) = i
  refine sum_bij' (fun i _ => p i) (fun i _ => p i) a a b b fun i hi => ?_
  --> i : ℕ;  hi : i ∈ range n
  --> ⊢ q i * f (s i) (‖mir x - vec (X i)‖ ^ 2) = q (p i) * f (s (p i)) (‖x - vec (X (p i))‖ ^ 2)
  obtain ⟨-, -, c, d, g, k⟩ := h i (mem_range.1 hi)
  --> c : s (p i) = s i;  d : X (p i) 0 = X i 0;  g : X (p i) 1 = X i 1;  k : X (p i) 2 = -X i 2
  rw [e i (mem_range.1 hi), c]; congr 2; simp [dd_eq, dd, mir_ap, d, g, k]; /-> ⊢ (-x.ofLp 2 - X i 2) * (-x.ofLp 2 - X i 2) = (x.ofLp 2 + X i 2) * (x.ofLp 2 + X i 2) -/ ring
theorem UU_eq (F : OB.Facts) : UU = lc nm Uq mG := by
  ext x; simp only [UU, lc, Uq, sum_mul]; rw [sum_comm]; /-> x : Space  ⊢ ∑ x_1 ∈ range nu, uq x_1 * mG (ui x_1) x = ∑ y ∈ range nu, ∑ x_1 ∈ range nm, (if ui y = x_1 then uq y else 0) * mG x_1 x -/ exact sc fun u hu => by simp [F.u u hu]
theorem FA.all (F : FA) (C : CE.Facts) (y) : QQ y := by
  rcases le_total 0 (y 2) with z | z
  --> z : 0 ≤ y.ofLp 2
  · exact F.half C z
  --> z : y.ofLp 2 ≤ 0
  obtain ⟨c, c5, o, H⟩ := F.half C (y := mir y) (by simpa [mir_ap])
  --> c : ℕ;  c5 : c < 6;  o : ∀ j < nl, bs c j ≤ OM j (mir y)
  --> H : ∀ (u : Space → ℝ), Test u → wp (pole (mir y)) u u ≤ (1 - 42 * dnu) * kin u u - wp UU u u + MM (mir y) * ip u u + Lam c u
  obtain ⟨-, -, -, sm, sb, ⟨su, sq', sl⟩, -⟩ := C
  --> sm : ∀ i < nm, mp i = i ∧ mx i 2 = 0 ∨ mp i < nm ∧ mp (mp i) = i ∧ ms (mp i) = ms i ∧ mx (mp i) 0 = mx i 0 ∧ mx (mp i) 1 = mx i 1 ∧ mx (mp i) 2 = -mx i 2
  --> sb : ∀ i < nb, pe i < nb ∧ pe (pe i) = i ∧ cs (pe i) = cs i ∧ cx (pe i) 0 = cx i 0 ∧ cx (pe i) 1 = cx i 1 ∧ cx (pe i) 2 = -cx i 2
  --> su : ∀ i < nm, Uq (mp i) = Uq i;  sq' : ∀ i < nm, mq (mp i) = mq i
  --> sl : ∀ j < nl, wx j 2 = 0 ∧ ∀ a < nb, psi j (pe a) = psi j a
  replace sm := fun i hi => (sm i hi).elim (fun h => by simp [h.1, h.2, hi]) id
  --> sm : ∀ i < nm, …
  have mm (x) : mir (mir x) = x := by ext k; simp only [mir_ap]; /-> k : Fin 3  ⊢ (if k = 2 then -if k = 2 then -x.ofLp k else x.ofLp k else if k = 2 then -x.ofLp k else x.ofLp k) = x.ofLp k -/ split <;> simp [*]
  refine ⟨c, c5, fun j hj => (o j hj).trans_eq (by simp [OM, dd_eq, dd, mir_ap, (sl j hj).1]), fun u hu => ?_⟩
  --> u : Space → ℝ;  hu : Test u
  --> ⊢ wp (pole y) u u ≤ (1 - 42 * dnu) * kin u u - wp UU u u + MM y * ip u u + Lam c u
  have H := H (fun x => u (mir x)) ⟨hu.smooth.comp mir.contDiff, hu.compact.comp_homeomorph mir.toHomeomorph⟩
  --> H : (wp (pole (mir y)) (fun x => u (mir x)) fun x => u (mir x)) ≤ ((((1 - 42 * dnu) * kin (fun x => u (mir x)) fun x => u (mir x)) - wp UU (fun x => u (mir x)) fun x => u (mir x)) + MM (mir y) * ip (fun x => u (mir x)) fun x => u (mir x)) + Lam c fun x => u (mir x)
  have I {f g : Fn} (h : ∀ x, f x = g (mir x)) : ∫ x, f x = ∫ x, g x := by simp only [h]; /-> ⊢ ∫ (x : Space), g (mir x) = ∫ (x : Space), g x -/ exact mir.measurePreserving.integral_comp mir.toHomeomorph.measurableEmbedding g
  have a : wp (pole (mir y)) (fun x => u (mir x)) (fun x => u (mir x)) = wp (pole y) u u := I fun x => by simp only [pole]; /-> x : Space  ⊢ 1 / ‖x - mir y‖ * (u (mir x) * u (mir x)) = 1 / ‖mir x - y‖ * (u (mir x) * u (mir x)) -/ rw [← mir.norm_map (x - _), map_sub, mm]
  have b : ip (fun x => u (mir x)) (fun x => u (mir x)) = ip u u := I fun _ => rfl
  have d : wp UU (fun x => u (mir x)) (fun x => u (mir x)) = wp UU u u := I fun x => by rw [UU_eq F.o]; /-> x : Space  ⊢ lc nm Uq mG x * ((fun x => u (mir x)) x * (fun x => u (mir x)) x) = lc nm Uq mG (mir x) * (u (mir x) * u (mir x)) -/ exact congrArg (· * _) (mir_sum hk sm su x).symm
  have e : MM (mir y) = MM y := congrArg (m0 + ·) (mir_sum hk sm sq' y)
  have f : Lam c (fun x => u (mir x)) = Lam c u := sc fun j hj => by congr 2; /-> j : ℕ;  hj : j < nl  ⊢ (ip (ell j) fun x => u (mir x)) = ip (ell j) u -/ exact I fun x => congrArg (· * _) (mir_sum (hb kap) sb (sl j hj).2 x).symm
  have g : kin (fun x => u (mir x)) (fun x => u (mir x)) = kin u u := by
    rw [kin_eq, kin_eq]; refine I fun x => sum_congr rfl fun k _ => ?_
    --> x : Space;  k : Fin 3;  x✝ : k ∈ univ
    --> ⊢ pd (unit k) (fun x => u (mir x)) x ^ 2 = pd (unit k) u (mir x) ^ 2
    have : pd (unit k) (fun x => u (mir x)) x = fderiv ℝ u (mir x) (mir (unit k)) := congr($(mir.toContinuousLinearEquiv.comp_right_fderiv (f := u) (x := x)) (unit k))
    have m : mir (unit k) = if k = 2 then -unit k else unit k := by ext j; /-> j : Fin 3  ⊢ (mir (unit k)).ofLp j = (if k = 2 then -unit k else unit k).ofLp j -/ fin_cases k <;> fin_cases j <;> simp [mir_ap, QM.unit]
    rw [this, m]; /-> ⊢ (fderiv ℝ u (mir x)) (if k = 2 then -unit k else unit k) ^ 2 = pd (unit k) u (mir x) ^ 2 -/ split <;> simp [pd]
  rwa [a, b, d, e, f, g] at H
end
end

-- Module LO
def LO.Facts : Prop :=
  (((0 : ℝ) < (Numerics.«dnu»)) ∧ (((0 : ℕ) < (Numerics.«zn»)) ∧ (((Numerics.«zg» (0 : ℕ)) = (0 : ℝ)) ∧ (((Numerics.«zg» (Numerics.«zn»)) = (0 : ℝ)) ∧ (((216 : ℕ) ≤ (Numerics.«nm»)) ∧ ((∀ «j» : ℕ, «j» < (36 : ℕ) → ((0 : ℝ) < (Numerics.«za» «j»))) ∧ (∀ «i» : ℕ, «i» < (216 : ℕ) … (the rest restates the numerics in Lean)
section
noncomputable section
open MeasureTheory QM Real Finset Numerics
set_option maxHeartbeats 500000
theorem hiw {V f : Fn} (a : Weight V) (b : Rapid f) : HI (fun x => V x * f x) (ip V f) := ⟨by fun_prop, rfl⟩
theorem pole_le (L : LO.Facts) {u} (hu : Test u) (y) : wp (pole y) u u ≤ dnu * kin u u + z0 * ip u u + ∑ j ∈ range 36, zc j * wp (GG (za j) y) u u := by
  obtain ⟨⟨d0, n0, g0, g1, -, a0, -⟩, ck, -⟩ := L
  --> d0 : 0 < dnu;  n0 : 0 < zn;  g0 : zg 0 = 0;  g1 : zg zn = 0;  a0 : ∀ j < 36, 0 < za j
  --> ck : ∀ i < zn, -z0 ≤ zP (zg i) (zg (i + 1)) 0 + ∑ k ∈ range 3, min 0 (zP (zg i) (zg (i + 1)) (k + 1))
  have r : Rapid fun x => u x * u x := by fun_prop
  have J := (((hiw (V := fun x => 1/‖x-y‖^2) (by fun_prop) r).mul (dnu/4)).add ((hiw hu.weight hu.rapid).mul z0)).add
    (HI.sum (range 36) fun j hj => (hiw (GG_r (A := y) (a0 j (mem_range.1 hj))).weight r).mul (zc j))
  --> J : HI (fun x => dnu / 4 * (1 / ‖x - y‖ ^ 2 * (u x * u x)) + z0 * (u x * u x) + ∑ i ∈ range 36, zc i * (GG (za i) y x * (u x * u x))) ((dnu / 4 * ip (fun x => 1 / ‖x - y‖ ^ 2) fun x => u x * u x) + z0 * ip u u + ∑ i ∈ range 36, zc i * ip (GG (za i) y) fun x => u x * u x)
  refine ((integral_mono_ae (hiw (pole_w y) r).1 J.1 ?_).trans J.2.le).trans (add_le_add (add_le_add ?_ le_rfl) le_rfl)
  --> ⊢ (fun x => pole y x * (u x * u x)) ≤ᵐ[volume] fun x => dnu / 4 * (1 / ‖x - y‖ ^ 2 * (u x * u x)) + z0 * (u x * u x) + ∑ i ∈ range 36, zc i * (GG (za i) y x * (u x * u x))
  · filter_upwards [volume.ae_ne y] with x hx
    --> x : Space;  hx : x ≠ y  ⊢ pole y x * (u x * u x) ≤ …
    have p := norm_pos_iff.2 (sub_ne_zero.2 hx)
    --> p : 0 < ‖x - y‖
    have := Minorant.le (g := zg) (n := 3) ((minorant_poles (dnu/4) (-1) (.inl (by positivity))).add (.sum fun j hj => minorant_gaussian (zc j * hk (za j) 0) (one_div_pos.2 (a0 j hj)).le)) ck n0 g0.ge p (by linarith) (.inl g1)
    --> this : -z0 ≤ dnu / 4 / ‖x - y‖ ^ 2 + -1 / ‖x - y‖ + ∑ j ∈ range 36, zc j * hk (za j) 0 * rexp (-(1 / za j) * ‖x - y‖ ^ 2)
    rw [sc (g := fun j => zc j * GG (za j) y x) fun j _ => by rw [GG, hk0 _ (‖_‖^2)]; ring_nf] at this
    --> this : -z0 ≤ dnu / 4 / ‖x - y‖ ^ 2 + -1 / ‖x - y‖ + ∑ i ∈ range 36, zc i * GG (za i) y x
    simp only [← mul_assoc (zc _), ← sum_mul, pole]; /-> ⊢ 1 / ‖x - y‖ * (u x * u x) ≤ … + (∑ i ∈ range 36, zc i * GG (za i) y x) * (u x * u x) -/ linear_combination mul_le_mul_of_nonneg_right this (mul_self_nonneg (u x))
  --> ⊢ (dnu / 4 * ip (fun x => 1 / ‖x - y‖ ^ 2) fun x => u x * u x) ≤ dnu * kin u u
  · have := hardy hu y; simp only [sq (u _)] at this; rw [kin_eq, ip]; /-> this : ∫ (x : Space), 1 / ‖x - y‖ ^ 2 * (u x * u x) ≤ 4 * ∫ (x : Space), gradSq u x  ⊢ dnu / 4 * ∫ (x : Space), 1 / ‖x - y‖ ^ 2 * (u x * u x) ≤ dnu * ∫ (x : Space), gradSq u x -/ nlinarith
theorem cou_pole (f g : Fn) : cou f g = ip f fun x => ip (pole x) g := by
  simp only [cou, ip, pole, ← integral_const_mul]; congr 1; ext x; congr 1; ext y; rw [norm_sub_rev]; /-> x y : Space  ⊢ f x * g y / ‖y - x‖ = f x * (1 / ‖y - x‖ * g y) -/ ring
theorem OM_ok (F : OB.Facts) (C : CE.Facts) {j} (hj : j < nl) : Weight (OM j) ∧ wp (OM j) (ell j) (ell j) = ∑ e ∈ range nw, wg j e * ∑ i ∈ range 7, (-1)^i * (Nat.choose 6 i) * wI j e i := by
  have lr : Rapid (ell j) := lc_rapid F.br
  have r : Rapid fun x => ell j x * ell j x := by fun_prop
  have S {n} {V : ℕ → Fn} {v : ℕ → ℝ} (c : ℕ → ℝ) (h : ∀ i < n, Weight (V i) ∧ wp (V i) (ell j) (ell j) = v i) : Weight (lc n c V) ∧ wp (lc n c V) (ell j) (ell j) = ∑ i ∈ range n, c i * v i := by
    constructor
    --> ⊢ Weight (lc n c V)
    · induction n with
      --> h : ∀ i < 0, Weight (V i) ∧ wp (V i) (ell j) (ell j) = v i  ⊢ Weight (lc 0 c V)
      | zero => unfold lc; simp; /-> ⊢ Weight fun x => 0 -/ fun_prop
      --> ih : (∀ i < n, Weight (V i) ∧ wp (V i) (ell j) (ell j) = v i) → Weight (lc n c V)
      --> h : ∀ i < n + 1, Weight (V i) ∧ wp (V i) (ell j) (ell j) = v i  ⊢ Weight (lc (n + 1) c V)
      | succ n ih => have a := ih fun i hi => h i (by omega); have := (h n (by omega)).1; unfold lc at *; simp only [sum_range_succ]; apply Weight.add a; /-> ih : (∀ i < n, Weight (V i) ∧ wp (V i) (ell j) (ell j) = v i) → Weight fun x => ∑ i ∈ range n, c i * V i x;  a : Weight fun x => ∑ i ∈ range n, c i * V i x;  this : Weight (V n)  ⊢ Weight fun x => c n * V n x -/ fun_prop
    --> ⊢ wp (lc n c V) (ell j) (ell j) = ∑ i ∈ range n, c i * v i
    · simp only [wp, lc, sum_mul, mul_assoc]
      --> ⊢ ∫ (x : Space), ∑ x_1 ∈ range n, c x_1 * (V x_1 x * (ell j x * ell j x)) = ∑ i ∈ range n, c i * v i
      exact (HI.sum (range n) fun i hi => HI.mul ⟨(hiw (h i (mem_range.1 hi)).1 r).1, (h i (mem_range.1 hi)).2⟩ (c i)).2
  have : OM j = lc nw (wg j) fun e => lc 7 (fun i => (-1)^i * (Nat.choose 6 i)) fun i y => exp (-‖y - vec (wx j)‖^2 / ws j e)^i := by
    ext y; refine sc fun e _ => congrArg _ ?_; simp [lc, sum_range_succ, Nat.choose]; /-> y : Space;  e : ℕ;  x✝ : e < nw  ⊢ (1 - …) ^ 6 = 1 + -(6 * rexp (-‖y - vec (wx j)‖ ^ 2 / ws j e)) + 15 * rexp (-‖y - vec (wx j)‖ ^ 2 / ws j e) ^ 2 + (-1) ^ 3 * 20 * rexp (-‖y - vec (wx j)‖ ^ 2 / ws j e) ^ 3 + (-1) ^ 4 * 15 * rexp (-‖y - vec (wx j)‖ ^ 2 / ws j e) ^ 4 + (-1) ^ 5 * 6 * rexp (-‖y - vec (wx j)‖ ^ 2 / ws j e) ^ 5 + (-1) ^ 6 * rexp (-‖y - vec (wx j)‖ ^ 2 / ws j e) ^ 6 -/ ring
  rw [this]; refine S _ fun e he => S _ fun i _ => ?_
  --> e : ℕ;  he : e < nw;  i : ℕ;  x✝ : i < 7
  --> ⊢ (Weight fun y => rexp (-‖y - vec (wx j)‖ ^ 2 / ws j e) ^ i) ∧ wp (fun y => rexp (-‖y - vec (wx j)‖ ^ 2 / ws j e) ^ i) (ell j) (ell j) = wI j e i
  rw [wI]; split_ifs with z
  --> z : i = 0  ⊢ … ∧ … = ln2 j
  · simp only [z, pow_zero, wp, one_mul]; /-> ⊢ (Weight fun y => 1) ∧ ∫ (x : Space), ell j x * ell j x = ln2 j -/ exact ⟨by fun_prop, F.bb _⟩
  --> z : ¬i = 0
  --> ⊢ … ∧ … = (∑ a ∈ range nb, ∑ b ∈ range nb, psi j a * wB j (ws j e / ↑i) a b * psi j b) / hk (ws j e / ↑i) 0
  have s0 : 0 < ws j e / i := by have := (C.1.2.2.1 j hj e he).2; /-> this : 0 < ws j e -/ positivity
  have e' (y) : exp (-‖y - vec (wx j)‖^2 / ws j e)^i = GG (ws j e / i) (vec (wx j)) y / hk (ws j e / i) 0 := by
    rw [GG, hk0, mul_div_cancel_left₀ _ (hk_pos s0 0).ne', ← exp_nat_mul, div_div_eq_mul_div]; congr 1; /-> ⊢ ↑i * (-‖y - vec (wx j)‖ ^ 2 / ws j e) = -‖y - vec (wx j)‖ ^ 2 * ↑i / ws j e -/ ring
  simp only [e']; generalize ws j e / i = s at *
  --> s : ℝ;  s0 : 0 < s
  --> e' : ∀ (y : Space), rexp (-‖y - vec (wx j)‖ ^ 2 / ws j e) ^ i = GG s (vec (wx j)) y / hk s 0
  --> ⊢ (Weight fun y => GG s (vec (wx j)) y / hk s 0) ∧ wp (fun y => GG s (vec (wx j)) y / hk s 0) (ell j) (ell j) = (∑ a ∈ range nb, ∑ b ∈ range nb, psi j a * wB j s a b * psi j b) / hk s 0
  have g := GG_r (A := vec (wx j)) s0
  --> g : Rapid (GG s (vec (wx j)))
  refine ⟨by fun_prop, ?_⟩
  --> ⊢ wp (fun y => GG s (vec (wx j)) y / hk s 0) (ell j) (ell j) = (∑ a ∈ range nb, ∑ b ∈ range nb, psi j a * wB j s a b * psi j b) / hk s 0
  simp only [wp, div_mul_eq_mul_div, integral_div]; congr 1
  --> ⊢ ∫ (a : Space), GG s (vec (wx j)) a * (ell j a * ell j a) = ∑ a ∈ range nb, …
  refine (wpB g.weight).q (M := wB j s) F.br fun a ha b hb => ?_
  --> a : ℕ;  ha : a < nb;  b : ℕ;  hb : b < nb  ⊢ wp (GG s (vec (wx j))) (bchi a) (bchi b) = wB j s a b
  have p := F.c a ha; have q := F.c b hb
  --> p : 0 < cs a;  q : 0 < cs b
  rw [bchi, bchi, bgb_int (w := s * (cs a * cs b / (cs a + cs b)) / (s + cs a * cs b / (cs a + cs b))) (by positivity) fun x => by rw [GG_mul p q, mul_left_comm, GG_mul s0 (by positivity), ← mul_assoc]]
  simp only [mid_vec, dd_vec]; rfl
theorem lower_ok (F : FA) (C : CE.Facts) (L : LO.Facts) {n} {w : Fin n → ℝ} {φ} (h : IsDensityMatrix 21 w φ) : lower ≤ muller nuclei w φ := by
  refine from_nat (fun n g φ hg hφ ho tr => L.2.2.2.1.trans ?_) h
  --> w : Fin n✝ → ℝ;  φ✝ : Fin n✝ → Space → ℝ;  h : IsDensityMatrix 21 w φ✝;  g : ℕ → ℝ;  φ : ℕ → Space → ℝ
  --> hg : ∀ i < n, 0 ≤ g i ∧ g i ≤ 1;  hφ : ∀ (i : ℕ), Test (φ i)
  --> ho : ∀ i < n, ∀ j < n, ip (φ i) (φ j) = if i = j then 1 else 0;  tr : ∑ i ∈ range n, g i ^ 2 = 21 / 2
  --> ⊢ enuc - 21 / 2 * (m0 + 42 * z0) - (∑ i ∈ range nm, ∑ j ∈ range nm, hq i * hb 0 (ms i + ms j) (dd (mx i 0 - mx j 0) (mx i 1 - mx j 1) (mx i 2 - mx j 2)) * hq j) / (8 * π) - ∑ j ∈ range nl, (ln2 j + ∑ e ∈ range nw, wg j e * ∑ i ∈ range 7, (-1) ^ i * ↑(Nat.choose 6 i) * wI j e i) ≤ mul2 n g φ
  have mr := F.o.mr
  --> mr : ∀ a < nm, Rapid (mG a)
  have Mr := lc_rapid (c := mq) mr
  --> Mr : Rapid (lc nm mq mG)
  have R := reduce (m := nl) (ℓ := ell) (Ω := OM) (M := MM) (θ := 1 - 42*dnu) hg hφ ho F.o.ur.weight (by unfold MM; fun_prop) (fun _ => lc_rapid F.o.br) (fun j hj => (OM_ok F.o C hj).1) fun y u hu => by
    --> y : Space;  u : Space → ℝ;  hu : Test u
    --> ⊢ 0 ≤ (1 - 42 * dnu) * kin u u - wp UU u u - wp (pole y) u u + MM y * ip u u + ∑ c ∈ range nl, (ip (ell c) u ^ 2 + (ip (ell c) u - ell c y) ^ 2 + OM c y * ell c y ^ 2)
    obtain ⟨c, c5, o, H⟩ := F.all C y
    --> c : ℕ;  c5 : c < 6;  o : ∀ j < nl, bs c j ≤ OM j y
    --> H : ∀ (u : Space → ℝ), Test u → wp (pole y) u u ≤ (1 - 42 * dnu) * kin u u - wp UU u u + MM y * ip u u + Lam c u
    have : Lam c u ≤ ∑ j ∈ range nl, (ip (ell j) u^2 + (ip (ell j) u - ell j y)^2 + OM j y * ell j y^2) := sle fun j hj => by
      --> j : ℕ;  hj : j < nl
      --> ⊢ (1 + bs c j / (1 + bs c j)) * ip (ell j) u ^ 2 ≤ ip (ell j) u ^ 2 + (ip (ell j) u - ell j y) ^ 2 + OM j y * ell j y ^ 2
      have s := (F.v.1 c c5).2.2 j hj
      --> s : 0 ≤ bs c j
      grw [← o j hj]; rw [one_add_div (by positivity), div_mul_eq_mul_div, div_le_iff₀ (by positivity)]
      --> ⊢ (1 + bs c j + bs c j) * ip (ell j) u ^ 2 ≤ (… + bs c j * ell j y ^ 2) * (1 + bs c j)
      linarith [sq_nonneg (ip (ell j) u - (1 + bs c j) * ell j y)]
    linarith [H u hu]
  --> R : 0 ≤ ((1 - 42 * dnu) * ∑ i ∈ range n, g i ^ 2 * kin (φ i) (φ i) - ip UU (rho1 n g φ) - ∑ i ∈ range n, ∑ j ∈ range n, g i * g j * cou (fun x => φ i x * φ j x) fun x => φ i x * φ j x) + ip MM (rho1 n g φ) + ∑ c ∈ range nl, (ip (ell c) (ell c) + wp (OM c) (ell c) (ell c))
  rw [sc (n := nl) fun j hj => by rw [(OM_ok F.o C hj).2, show ip (ell j) (ell j) = ln2 j from F.o.bb _]] at R
  --> R : 0 ≤ … + ∑ i ∈ range nl, (ln2 i + ∑ e ∈ range nw, wg i e * ∑ i_1 ∈ range 7, (-1) ^ i_1 * ↑(Nat.choose 6 i_1) * wI i e i_1)
  have r2 : ∀ i < n, Rapid fun x => φ i x * φ i x := fun i _ => by have := hφ i; fun_prop
  have rr : Rapid (rho1 n g φ) := lc_rapid r2
  have one {i} (hi : i < n) : ip (φ i) (φ i) = 1 := by simpa using ho i hi i hi
  have a : ip MM (rho1 n g φ) = m0 * (21/2) + ip (lc nm mq mG) (rho1 n g φ) := by
    have := ((hiw (V := fun _ => m0) (by fun_prop) rr).add (hiw Mr.weight rr)).2
    --> this : ∫ (x : Space), (fun x => m0 * rho1 n g φ x + lc nm mq mG x * rho1 n g φ x) x = ip (fun x => m0) (rho1 n g φ) + ip (lc nm mq mG) (rho1 n g φ)
    simp only [← add_mul] at this; refine this.trans (congrArg (· + _) ?_)
    --> this : ∫ (x : Space), (m0 + lc nm mq mG x) * rho1 n g φ x = …
    --> ⊢ ip (fun x => m0) (rho1 n g φ) = m0 * (21 / 2)
    rw [rho1, ip_lc (by fun_prop) r2, ← tr, mul_sum]; /-> ⊢ (∑ i ∈ range n, g i ^ 2 * ip (fun x => m0) fun x => φ i x * φ i x) = ∑ i ∈ range n, m0 * g i ^ 2 -/ exact sc fun i hi => by rw [ip, integral_const_mul, ← ip, one hi]; /-> i : ℕ;  hi : i < n  ⊢ g i ^ 2 * (m0 * 1) = m0 * g i ^ 2 -/ ring
  have b : ip VN (rho1 n g φ) ≤ 21 * dnu * ∑ i ∈ range n, g i^2 * kin (φ i) (φ i) + 21 * z0 * (21/2) + ip (lc nm Vq mG) (rho1 n g φ) := by
    rw [rho1, ip_lc VN_w r2, ip_lc (lc_rapid mr).weight r2, ← tr, mul_sum, mul_sum, ← sum_add_distrib, ← sum_add_distrib]; refine sle fun i hi => ?_
    --> i : ℕ;  hi : i < n
    --> ⊢ (g i ^ 2 * ip VN fun x => φ i x * φ i x) ≤ 21 * dnu * (g i ^ 2 * kin (φ i) (φ i)) + 21 * z0 * g i ^ 2 + g i ^ 2 * ip (lc nm Vq mG) fun x => φ i x * φ i x
    have p := sle (n := 6) fun k _ => mul_le_mul_of_nonneg_left (pole_le L (hφ i) (vec (nx k))) (show 0 ≤ nz k by unfold nz; /-> ⊢ 0 ≤ ↑(if k = 0 then 5 else if k = 1 then 1 else if k = 2 then 4 else if k = 3 then 6 else if k = 4 then 4 else 1) -/ split_ifs <;> norm_num)
    --> p : ∑ i_1 ∈ range 6, nz i_1 * wp (pole (vec (nx i_1))) (φ i) (φ i) ≤ ∑ i_1 ∈ range 6, nz i_1 * (dnu * kin (φ i) (φ i) + z0 * ip (φ i) (φ i) + ∑ j ∈ range 36, zc j * wp (GG (za j) (vec (nx i_1))) (φ i) (φ i))
    have z : ∑ k ∈ range 6, nz k = 21 := by norm_num [sum_range_succ, nz]
    simp only [mul_add, sum_add_distrib, ← sum_mul, z, one hi] at p
    --> p : … ≤ 21 * (dnu * kin (φ i) (φ i)) + 21 * (z0 * 1) + ∑ x ∈ range 6, nz x * ∑ j ∈ range 36, zc j * wp (GG (za j) (vec (nx x))) (φ i) (φ i)
    have e : ip (lc nm Vq mG) (fun x => φ i x * φ i x) = ∑ k ∈ range 6, nz k * ∑ j ∈ range 36, zc j * wp (GG (za j) (vec (nx k))) (φ i) (φ i) := by
      simp only [mul_sum]; rw [ipB.l mr (r2 i hi), ← sum_range_div_mod 6 36, ← sum_subset (range_mono L.1.2.2.2.2.1) fun k _ hk => by rw [Vq, if_neg (by simpa using hk), zero_mul]]
      --> ⊢ (∑ x ∈ range 216, Vq x * ip (mG x) fun x => φ i x * φ i x) = ∑ p ∈ range (6 * 36), nz (p / 36) * (zc (p % 36) * wp (GG (za (p % 36)) (vec (nx (p / 36)))) (φ i) (φ i))
      refine sc fun k hk => ?_
      --> k : ℕ;  hk : k < 216
      --> ⊢ (Vq k * ip (mG k) fun x => φ i x * φ i x) = nz (k / 36) * (zc (k % 36) * wp (GG (za (k % 36)) (vec (nx (k / 36)))) (φ i) (φ i))
      rw [Vq, if_pos hk, mG, L.1.2.2.2.2.2.2 k hk, show mx k = nx (k/36) from funext fun _ => if_pos hk, mul_assoc]; /-> ⊢ nz (k / 36) * (zc (k % 36) * ip … fun x => φ i x * φ i x) = nz (k / 36) * (zc (k % 36) * wp (GG (za (k % 36)) (vec (nx (k / 36)))) (φ i) (φ i)) -/ rfl
    rw [e, show ip VN (fun x => φ i x * φ i x) = ∑ k ∈ range 6, nz k * wp (pole (vec (nx k))) (φ i) (φ i) from VN_ip (r2 i hi)]
    --> ⊢ g i ^ 2 * ∑ k ∈ range 6, nz k * wp (pole (vec (nx k))) (φ i) (φ i) ≤ … + g i ^ 2 * ∑ k ∈ range 6, nz k * ∑ j ∈ range 36, zc j * wp (GG (za j) (vec (nx k))) (φ i) (φ i)
    linear_combination mul_le_mul_of_nonneg_left p (sq_nonneg (g i))
  have r0 (x) : 0 ≤ rho1 n g φ x := by unfold rho1 lc; /-> ⊢ 0 ≤ ∑ i ∈ range n, (fun i => g i ^ 2) i * (fun i x => φ i x * φ i x) i x -/ exact sum_nonneg fun i _ => mul_nonneg (sq_nonneg (g i)) (mul_self_nonneg (φ i x))
  rw [mul2, enuc_eq]; generalize rho1 n g φ = ρ at *
  --> ρ : Space → ℝ;  R : 0 ≤ (… - ip UU ρ - …) + ip MM ρ + …;  rr : Rapid ρ
  --> a : ip MM ρ = m0 * (21 / 2) + ip (lc nm mq mG) ρ
  --> b : ip VN ρ ≤ 21 * dnu * ∑ i ∈ range n, g i ^ 2 * kin (φ i) (φ i) + 21 * z0 * (21 / 2) + ip (lc nm Vq mG) ρ
  --> r0 : ∀ (x : Space), 0 ≤ ρ x
  --> ⊢ … ≤ enuc + ∑ i ∈ range n, g i ^ 2 * kin (φ i) (φ i) - 2 * ip VN ρ + 2 * cou ρ ρ - ∑ i ∈ range n, ∑ j ∈ range n, g i * g j * cou (fun x => φ i x * φ j x) fun x => φ i x * φ j x
  have c : ip (lc nm mq mG) ρ + 2 * ip (lc nm Vq mG) ρ ≤ ip UU ρ + 2 * ip (lc nm hq mG) ρ := by
    simp only [UU_eq F.o, ipB.l mr rr, mul_sum, ← sum_add_distrib]
    --> ⊢ ∑ x ∈ range nm, (mq x * ip (mG x) ρ + 2 * (Vq x * ip (mG x) ρ)) ≤ ∑ x ∈ range nm, (Uq x * ip (mG x) ρ + 2 * (hq x * ip (mG x) ρ))
    exact sle fun i hi => by linear_combination mul_le_mul_of_nonneg_right (L.2.2.1 i hi) (show 0 ≤ ip (mG i) ρ from integral_nonneg fun x => mul_nonneg (hk_pos (F.o.m i hi) _).le (r0 x))
  have br : ∀ i < nm, Rapid (BG 0 (ms i) (vec (mx i))) := fun i hi => BG_r (F.o.m i hi)
  have sr := lc_rapid (c := hq) br
  --> sr : Rapid (lc nm hq fun i => BG 0 (ms i) (vec (mx i)))
  have P {f} (hf : Rapid f) : cou f (lc nm hq fun i => BG 0 (ms i) (vec (mx i))) = 4*π * ip (lc nm hq mG) f := by
    rw [couB.r br hf, ipB.l mr hf, mul_sum]; refine sc fun i hi => ?_
    --> i : ℕ;  hi : i < nm  ⊢ hq i * cou f (BG 0 (ms i) (vec (mx i))) = 4 * π * (hq i * ip (mG i) f)
    simp only [cou_pole, pole_BG (F.o.m i hi)]; simp only [ip, ← integral_const_mul, mG]; congr 1; ext; /-> x✝ : Space  ⊢ hq i * (f x✝ * (4 * π * GG (ms i) (vec (mx i)) x✝)) = 4 * π * (hq i * (GG (ms i) (vec (mx i)) x✝ * f x✝)) -/ ring
  have Q := P sr
  --> Q : cou (lc nm hq fun i => BG 0 (ms i) (vec (mx i))) (lc nm hq fun i => BG 0 (ms i) (vec (mx i))) = 4 * π * ip (lc nm hq mG) (lc nm hq fun i => BG 0 (ms i) (vec (mx i)))
  rw [ipB.ll mr br, sc fun i hi => sc fun j hj => by rw [mG, ip_BG (F.o.m i hi) (F.o.m j hj), dd_vec]] at Q
  --> Q : … = 4 * π * ∑ i ∈ range nm, ∑ i_1 ∈ range nm, hq i * hb 0 (ms i + ms i_1) (dd (mx i 0 - mx i_1 0) (mx i 1 - mx i_1 1) (mx i 2 - mx i_1 2)) * hq i_1
  have P := P rr
  --> P : cou ρ (lc nm hq fun i => BG 0 (ms i) (vec (mx i))) = 4 * π * ip (lc nm hq mG) ρ
  generalize (lc nm hq fun i => BG 0 (ms i) (vec (mx i))) = σ at *
  --> σ : Space → ℝ;  sr : Rapid σ;  P✝ : ∀ {f : Space → ℝ}, Rapid f → cou f σ = 4 * π * ip (lc nm hq mG) f
  --> Q : cou σ σ = …;  P : cou ρ σ = 4 * π * ip (lc nm hq mG) ρ
  have N {f} (hf : Rapid f) : 0 ≤ cou f f := by simpa [cou] using coulomb_tangent_le (g := fun _ => 0) hf (by fun_prop)
  have d := N (f := fun x => 1 * ρ x + (-1/(8*π)) * σ x) (by fun_prop)
  --> d : 0 ≤ cou (fun x => 1 * ρ x + -1 / (8 * π) * σ x) fun x => 1 * ρ x + -1 / (8 * π) * σ x
  rw [couB.two rr sr, P, Q] at d
  --> d : 0 ≤ 1 ^ 2 * cou ρ ρ + 2 * 1 * (-1 / (8 * π)) * (4 * π * ip (lc nm hq mG) ρ) + (-1 / (8 * π)) ^ 2 * (4 * π * ∑ i ∈ range nm, ∑ i_1 ∈ range nm, hq i * hb 0 (ms i + ms i_1) (dd (mx i 0 - mx i_1 0) (mx i 1 - mx i_1 1) (mx i 2 - mx i_1 2)) * hq i_1)
  have e (D x y : ℝ) : 1^2 * D + 2*1*(-1/(8*π)) * (4*π*x) + (-1/(8*π))^2 * (4*π*y) = D - x + y/(8*π)/2 := by field_simp; /-> ⊢ 2 * (8 * π * (D * 8 + -(2 * 4 * x)) + 4 * y) = 8 * (2 * 8 * π * (D - x) + y) -/ ring
  rw [e] at d; /-> d : 0 ≤ cou ρ ρ - ip (lc nm hq mG) ρ + (∑ i ∈ range nm, …) / (8 * π) / 2 -/ linarith
end
end

-- Module UA
section
noncomputable section
open MeasureTheory QM Real Finset Numerics
open scoped Topology
set_option maxHeartbeats 500000
def trF (n : ℕ) (Φ : (Fn) → (Fn) → ℝ) (f : ℕ → Fn) : ℝ := ∑ i ∈ range n, ∑ j ∈ range n, ip (f i) (f j) * Φ (f i) (f j)
def xF (n : ℕ) (f : ℕ → Fn) : ℝ := ∑ i ∈ range n, ∑ j ∈ range n, cou (f i * f j) (f i * f j)
def dF (n : ℕ) (f : ℕ → Fn) : ℝ := trF n (fun a b => trF n (fun c d => cou (a*b) (c*d)) f) f
def eF (n : ℕ) (f : ℕ → Fn) (t : ℝ) : ℝ := nuclearRepulsion nuclei + t * (trF n kin f - 2 * trF n (wp VN) f) + (2 * t^2 * dF n f - t * xF n f)
def Ex (n : ℕ) (f : ℕ → Fn) (Φ : (Fn) → (Fn) → ℝ) : Prop := ∀ c d, Φ (lc n c f) (lc n d f) = ∑ a ∈ range n, ∑ b ∈ range n, c a * Φ (f a) (f b) * d b
theorem Bil.ex {P Φ n f} (h : Bil P Φ) (hf : ∀ i < n, P (f i)) : Ex n f Φ := fun _ _ => h.ll hf hf
theorem Ex.sum {n f m} {Φ : ℕ → (Fn) → (Fn) → ℝ} (h : ∀ i < m, Ex n f (Φ i)) : Ex n f fun a b => ∑ i ∈ range m, Φ i a b := fun c d => by
  --> ⊢ (fun a b => ∑ i ∈ range m, Φ i a b) (lc n c f) (lc n d f) = ∑ a ∈ range n, ∑ b ∈ range n, c a * (fun a b => ∑ i ∈ range m, Φ i a b) (f a) (f b) * d b
  dsimp only; rw [sc fun i hi => h i hi c d, sum_comm]; refine sc fun _ _ => ?_; rw [sum_comm]; /-> x✝ : x✝¹ < n  ⊢ ∑ y ∈ range n, ∑ x ∈ range m, c x✝¹ * Φ x (f x✝¹) (f y) * d y = ∑ b ∈ range n, (c x✝¹ * ∑ i ∈ range m, Φ i (f x✝¹) (f b)) * d b -/ simp only [mul_sum, sum_mul]
theorem Ex.mul {n f Φ} (h : Ex n f Φ) (t : ℝ) : Ex n f fun a b => t * Φ a b := fun c d => by
  --> ⊢ (fun a b => t * Φ a b) (lc n c f) (lc n d f) = ∑ a ∈ range n, ∑ b ∈ range n, c a * (fun a b => t * Φ a b) (f a) (f b) * d b
  simp only [h c d, mul_sum]; congr! 2; /-> a✝¹ : x✝¹ ∈ range n;  a✝ : x✝ ∈ range n  ⊢ t * (c x✝¹ * Φ (f x✝¹) (f x✝) * d x✝) = c x✝¹ * (t * Φ (f x✝¹) (f x✝)) * d x✝ -/ ring
theorem Ex.tr {n f Φ} (h : Ex n f Φ) (m) (C D : ℕ → ℕ → ℝ) : ∑ i ∈ range m, Φ (lc n (C i) f) (lc n (D i) f) = ∑ a ∈ range n, ∑ b ∈ range n, (∑ i ∈ range m, C i a * D i b) * Φ (f a) (f b) := by
  simp only [h _ _, sum_mul]; rw [sum_comm]; congr! 1; rw [sum_comm]; congr! 2; /-> a✝² : x✝² ∈ range n;  a✝¹ : x✝¹ ∈ range n;  a✝ : x✝ ∈ range m  ⊢ C x✝ x✝² * Φ (f x✝²) (f x✝¹) * D x✝ x✝¹ = C x✝ x✝² * D x✝ x✝¹ * Φ (f x✝²) (f x✝¹) -/ ring
theorem Ex.tr2 {n f Φ} (h : Ex n f Φ) (m) (C O : ℕ → ℕ → ℝ) : ∑ i ∈ range m, ∑ j ∈ range m, O i j * Φ (lc n (C i) f) (lc n (C j) f) =
    ∑ a ∈ range n, ∑ b ∈ range n, (∑ i ∈ range m, C i a * ∑ j ∈ range m, O i j * C j b) * Φ (f a) (f b) := by
  rw [← h.tr]; refine sc fun i _ => ?_; simp only [h _ _, mul_sum]; rw [sum_comm]; congr! 1; rw [sum_comm]; congr! 2; /-> i : ℕ;  x✝³ : i < m;  a✝² : x✝² ∈ range n;  a✝¹ : x✝¹ ∈ range n;  a✝ : x✝ ∈ range m  ⊢ O i x✝ * (C i x✝² * Φ (f x✝²) (f x✝¹) * C x✝ x✝¹) = C i x✝² * Φ (f x✝²) (f x✝¹) * (O i x✝ * C x✝ x✝¹) -/ ring
theorem rmul {f g : Fn} (a : Rapid f) (b : Rapid g) : Rapid (f*g) := by change Rapid fun x => f x * g x; fun_prop
theorem lc_mul (n c f) (g : Fn) : lc n c f * g = lc n c fun i => f i * g := by ext; simp [lc, sum_mul, mul_assoc]
theorem exX {n f} {g h : Fn} (hf : ∀ i < n, Rapid (f i)) (a : Rapid g) (b : Rapid h) : Ex n f fun u v => cou (u*g) (v*h) := fun c d => by
  --> ⊢ (fun u v => cou (u * g) (v * h)) (lc n c f) (lc n d f) = ∑ a ∈ range n, ∑ b ∈ range n, c a * (fun u v => cou (u * g) (v * h)) (f a) (f b) * d b
  simp only [lc_mul]; /-> ⊢ cou (lc n c fun i => f i * g) (lc n d fun i => f i * h) = ∑ x ∈ range n, ∑ x_1 ∈ range n, c x * cou (f x * g) (f x_1 * h) * d x_1 -/ exact couB.ll (fun i hi => rmul (hf i hi) a) fun i hi => rmul (hf i hi) b
theorem exX' {n f} {g h : Fn} (hf : ∀ i < n, Rapid (f i)) (a : Rapid g) (b : Rapid h) : Ex n f fun u v => cou (g*u) (h*v) := by
  simpa only [mul_comm] using exX hf a b
theorem exD {n f} {g : Fn} (hf : ∀ i < n, Rapid (f i)) (a : Rapid g) : Ex n f fun u v => cou (u*v) g := fun c d => by
  --> ⊢ (fun u v => cou (u * v) g) (lc n c f) (lc n d f) = ∑ a ∈ range n, ∑ b ∈ range n, c a * (fun u v => cou (u * v) g) (f a) (f b) * d b
  dsimp only; rw [lc_mul, couB.l (fun i hi => rmul (hf i hi) (lc_rapid hf)) a]; refine sc fun i hi => ?_
  --> i : ℕ;  hi : i < n  ⊢ c i * cou (f i * lc n d f) g = ∑ b ∈ range n, c i * cou (f i * f b) g * d b
  rw [mul_comm (f i), lc_mul, couB.l (fun j hj => rmul (hf j hj) (hf i hi)) a, mul_sum]; /-> ⊢ ∑ i_1 ∈ range n, c i * (d i_1 * cou (f i_1 * f i) g) = ∑ b ∈ range n, c i * cou (f i * f b) g * d b -/ exact sc fun j _ => by rw [mul_comm (f i)]; /-> j : ℕ;  x✝ : j < n  ⊢ c i * (d j * cou (f j * f i) g) = c i * cou (f j * f i) g * d j -/ ring
theorem exD' {n f} {g : Fn} (hf : ∀ i < n, Rapid (f i)) (a : Rapid g) : Ex n f fun u v => cou g (u*v) := fun c d =>
  ((couB.symm a (rmul (lc_rapid hf) (lc_rapid hf))).trans (exD hf a c d)).trans (sc fun i hi => sc fun j hj => by dsimp only; /-> ⊢ c i * cou (f i * f j) g * d j = c i * cou g (f i * f j) * d j -/ rw [couB.symm a (rmul (hf i hi) (hf j hj))])
def trP (n : ℕ) (P : ℕ → ℕ → ℝ) (f : ℕ → Fn) (Φ : (Fn) → (Fn) → ℝ) : ℝ := ∑ i ∈ range n, ∑ j ∈ range n, P i j * Φ (f i) (f j)
theorem trP_congr {n P f Φ Ψ} (h : ∀ i < n, ∀ j < n, Φ (f i) (f j) = Ψ (f i) (f j)) : trP n P f Φ = trP n P f Ψ := sc fun i hi => sc fun j hj => by rw [h i hi j hj]
theorem trP_two {n m P Q} {f g : ℕ → Fn} (hf : ∀ i < n, Rapid (f i)) (hg : ∀ i < m, Rapid (g i)) (h : ∀ Φ, Ex n f Φ → trP m Q g Φ = trP n P f Φ) :
    trP m Q g (fun a b => trP m Q g fun c d => cou (a*b) (c*d)) = trP n P f (fun a b => trP n P f fun c d => cou (a*b) (c*d)) ∧
    trP m Q g (fun a b => trP m Q g fun c d => cou (a*c) (b*d)) = trP n P f (fun a b => trP n P f fun c d => cou (a*c) (b*d)) := by
  constructor
  --> ⊢ (trP m Q g fun a b => trP m Q g fun c d => cou (a * b) (c * d)) = trP n P f fun a b => trP n P f fun c d => cou (a * b) (c * d)
  · refine Eq.trans (trP_congr fun i hi j hj => ?_) (h _ (Ex.sum fun i hi => Ex.sum fun j hj => (exD hf (rmul (hf i hi) (hf j hj))).mul _))
    --> i : ℕ;  hi : i < m;  j : ℕ;  hj : j < m
    --> ⊢ (trP m Q g fun c d => cou (g i * g j) (c * d)) = trP n P f fun c d => cou (g i * g j) (c * d)
    exact h _ (exD' hf (rmul (hg i hi) (hg j hj)))
  --> ⊢ (trP m Q g fun a b => trP m Q g fun c d => cou (a * c) (b * d)) = trP n P f fun a b => trP n P f fun c d => cou (a * c) (b * d)
  · refine Eq.trans (trP_congr fun i hi j hj => ?_) (h _ (Ex.sum fun i hi => Ex.sum fun j hj => (exX hf (hf i hi) (hf j hj)).mul _))
    --> i : ℕ;  hi : i < m;  j : ℕ;  hj : j < m
    --> ⊢ (trP m Q g fun c d => cou (g i * c) (g j * d)) = trP n P f fun c d => cou (g i * c) (g j * d)
    exact h _ (exX' hf (hg i hi) (hg j hj))
theorem trP_diag (n) (w : ℕ → ℝ) (f Φ) : trP n (fun i j => if i = j then w i else 0) f Φ = ∑ i ∈ range n, w i * Φ (f i) (f i) := sc fun i hi => by simp [hi]
theorem spec (n : ℕ) (S : ℕ → ℕ → ℝ) (h : ∀ i j, S i j = S j i) : ∃ (O : ℕ → ℕ → ℝ) (l : ℕ → ℝ), ∀ i < n, ∀ j < n,
    (∑ a ∈ range n, O i a * O j a = if i = j then 1 else 0) ∧ (∑ a ∈ range n, O a i * O a j = if i = j then 1 else 0) ∧ ∑ a ∈ range n, S j a * O i a = l i * O i j := by
  have H : (Matrix.of fun i j : Fin n => S i j).IsHermitian := by ext i j; /-> i j : Fin n  ⊢ (Matrix.of fun i j => S ↑i ↑j).conjTranspose i j = Matrix.of (fun i j => S ↑i ↑j) i j -/ simp [h i j]
  refine ⟨fun i a => if h : i < n ∧ a < n then H.eigenvectorBasis ⟨i, h.1⟩ ⟨a, h.2⟩ else 0, fun i => if h : i < n then H.eigenvalues ⟨i, h⟩ else 0, fun i hi j hj => ⟨?_, ?_, ?_⟩⟩
  --> i : ℕ;  hi : i < n;  j : ℕ;  hj : j < n
  --> ⊢ ∑ a ∈ range n, (fun i a => if h : i < n ∧ a < n then (H.eigenvectorBasis ⟨i, ⋯⟩).ofLp ⟨a, ⋯⟩ else 0) i a * (fun i a => if h : i < n ∧ a < n then (H.eigenvectorBasis ⟨i, ⋯⟩).ofLp ⟨a, ⋯⟩ else 0) j a = if i = j then 1 else 0
  · have := congr($(Unitary.coe_star_mul_self H.eigenvectorUnitary) ⟨i, hi⟩ ⟨j, hj⟩)
    --> this : (star ↑H.eigenvectorUnitary * ↑H.eigenvectorUnitary) ⟨i, hi⟩ ⟨j, hj⟩ = 1 ⟨i, hi⟩ ⟨j, hj⟩
    rw [Matrix.mul_apply] at this; /-> this : ∑ j_1, star ↑H.eigenvectorUnitary ⟨i, hi⟩ j_1 * ↑H.eigenvectorUnitary j_1 ⟨j, hj⟩ = 1 ⟨i, hi⟩ ⟨j, hj⟩ -/ simpa [sum_range, hi, hj, Matrix.one_apply] using this
  --> i : ℕ;  hi : i < n;  j : ℕ;  hj : j < n
  --> ⊢ ∑ a ∈ range n, (fun i a => if h : i < n ∧ a < n then (H.eigenvectorBasis ⟨i, ⋯⟩).ofLp ⟨a, ⋯⟩ else 0) a i * (fun i a => if h : i < n ∧ a < n then (H.eigenvectorBasis ⟨i, ⋯⟩).ofLp ⟨a, ⋯⟩ else 0) a j = if i = j then 1 else 0
  · have := congr($(Unitary.coe_mul_star_self H.eigenvectorUnitary) ⟨i, hi⟩ ⟨j, hj⟩)
    --> this : (↑H.eigenvectorUnitary * ↑(star H.eigenvectorUnitary)) ⟨i, hi⟩ ⟨j, hj⟩ = 1 ⟨i, hi⟩ ⟨j, hj⟩
    rw [Matrix.mul_apply] at this; /-> this : ∑ j_1, ↑H.eigenvectorUnitary ⟨i, hi⟩ j_1 * ↑(star H.eigenvectorUnitary) j_1 ⟨j, hj⟩ = 1 ⟨i, hi⟩ ⟨j, hj⟩ -/ simpa [sum_range, hi, hj, Matrix.one_apply] using this
  --> i : ℕ;  hi : i < n;  j : ℕ;  hj : j < n
  --> ⊢ ∑ a ∈ range n, S j a * (fun i a => if h : i < n ∧ a < n then (H.eigenvectorBasis ⟨i, ⋯⟩).ofLp ⟨a, ⋯⟩ else 0) i a = (fun i => if h : i < n then H.eigenvalues ⟨i, h⟩ else 0) i * (fun i a => if h : i < n ∧ a < n then (H.eigenvectorBasis ⟨i, ⋯⟩).ofLp ⟨a, ⋯⟩ else 0) i j
  · simpa [sum_range, hi, hj, Matrix.mulVec, dotProduct] using congr($(H.mulVec_eigenvectorBasis ⟨i, hi⟩) ⟨j, hj⟩)
def Good (n : ℕ) (f : ℕ → Fn) (E t : ℝ) : Prop := eF n f t < E ∧ ∀ i < n, ∑ j ∈ range n, |ip (f i) (f j)| < 2 * ip (f i) (f i) ∧ t * (∑ j ∈ range n, |ip (f i) (f j)|)^2 < 1
def Below (E : ℝ) : Prop := ∃ (n : ℕ) (w : Fin n → ℝ) (φ : Fin n → Fn), IsDensityMatrix 21 w φ ∧ muller nuclei w φ < E
theorem up_test {n E t} {f : ℕ → Fn} (hf : ∀ i, Test (f i)) (t0 : 0 < t) (tr : t * trF n ip f = 21/2) (G : Good n f E t) : Below E := by
  obtain ⟨O, l, S⟩ := spec n (fun i j => ip (f i) (f j)) fun _ _ => ip_comm _ _
  --> O : ℕ → ℕ → ℝ;  l : ℕ → ℝ
  --> S : ∀ i < n, ∀ j < n, (∑ a ∈ range n, O i a * O j a = if i = j then 1 else 0) ∧ (∑ a ∈ range n, O a i * O a j = if i = j then 1 else 0) ∧ ∑ a ∈ range n, ip (f j) (f a) * O i a = l i * O i j
  have r : ∀ i < n, Rapid (f i) := fun i _ => (hf i).rapid
  have L (i) (hi : i < n) : 0 < l i ∧ t * l i^2 ≤ 1 := by
    obtain ⟨j, hj, m⟩ := exists_max_image (range n) (fun a => |O i a|) ⟨i, mem_range.2 hi⟩
    --> j : ℕ;  hj : j ∈ range n;  m : ∀ x' ∈ range n, |O i x'| ≤ |O i j|
    have p : 0 < |O i j| := by
      by_contra z; have := (S i hi i hi).1
      --> z : ¬0 < |O i j|;  this : ∑ a ∈ range n, O i a * O i a = if i = i then 1 else 0  ⊢ False
      rw [sum_eq_zero fun a ha => by rw [abs_nonpos_iff.1 ((m a ha).trans (not_lt.1 z)), mul_zero]] at this; /-> this : 0 = if i = i then 1 else 0 -/ simp at this
    have e := (S i hi j (mem_range.1 hj)).2.2
    --> e : ∑ a ∈ range n, ip (f j) (f a) * O i a = l i * O i j
    obtain ⟨a, b⟩ := G.2 j (mem_range.1 hj)
    --> a : ∑ j_1 ∈ range n, |ip (f j) (f j_1)| < 2 * ip (f j) (f j)
    --> b : t * (∑ j_1 ∈ range n, |ip (f j) (f j_1)|) ^ 2 < 1
    rw [← add_sum_erase _ _ hj] at e a b; rw [abs_of_nonneg (ip_nn _)] at a b
    --> e : ip (f j) (f j) * O i j + ∑ x ∈ (range n).erase j, ip (f j) (f x) * O i x = l i * O i j
    --> a : ip (f j) (f j) + ∑ x ∈ (range n).erase j, |ip (f j) (f x)| < 2 * ip (f j) (f j)
    --> b : t * (ip (f j) (f j) + ∑ x ∈ (range n).erase j, |ip (f j) (f x)|) ^ 2 < 1
    have : |l i - ip (f j) (f j)| ≤ ∑ a ∈ (range n).erase j, |ip (f j) (f a)| := by
      refine le_of_mul_le_mul_right ?_ p
      --> ⊢ |l i - ip (f j) (f j)| * |O i j| ≤ (∑ a ∈ (range n).erase j, |ip (f j) (f a)|) * |O i j|
      rw [← abs_mul, sub_mul, ← e, add_sub_cancel_left, sum_mul]
      --> ⊢ |∑ x ∈ (range n).erase j, ip (f j) (f x) * O i x| ≤ ∑ i_1 ∈ (range n).erase j, |ip (f j) (f i_1)| * |O i j|
      exact (abs_sum_le_sum_abs _ _).trans (sum_le_sum fun a ha => by rw [abs_mul]; /-> a : ℕ;  ha : a ∈ (range n).erase j  ⊢ |ip (f j) (f a)| * |O i a| ≤ |ip (f j) (f a)| * |O i j| -/ exact mul_le_mul_of_nonneg_left (m a (mem_of_mem_erase ha)) (abs_nonneg _))
    have := abs_le.1 this
    --> this : -… ≤ l i - ip (f j) (f j) ∧ l i - ip (f j) (f j) ≤ ∑ a ∈ (range n).erase j, |ip (f j) (f a)|
    have : 0 < l i := by linarith
    exact ⟨this, le_trans (by gcongr; linarith) b.le⟩
  let φ (i) := lc n (fun a => O i a / √(l i)) f
  let g (i) := √t * l i
  have on (i) (hi : i < n) (j) (hj : j < n) : ip (φ i) (φ j) = if i = j then 1 else 0 := by
    trans l j / (√(l i) * √(l j)) * ∑ a ∈ range n, O i a * O j a
    --> ⊢ ip (φ i) (φ j) = l j / (√(l i) * √(l j)) * ∑ a ∈ range n, O i a * O j a
    · rw [ipB.ll r r, mul_sum]; refine sc fun a ha => ?_
      --> a : ℕ;  ha : a < n
      --> ⊢ ∑ j_1 ∈ range n, O i a / √(l i) * ip (f a) (f j_1) * (O j j_1 / √(l j)) = l j / (√(l i) * √(l j)) * (O i a * O j a)
      trans O i a / (√(l i) * √(l j)) * (l j * O j a)
      --> ⊢ … = O i a / (√(l i) * √(l j)) * (l j * O j a)
      · rw [← (S j hj a ha).2.2, mul_sum]; /-> ⊢ … = ∑ i_1 ∈ range n, O i a / (√(l i) * √(l j)) * (ip (f a) (f i_1) * O j i_1) -/ exact sc fun _ _ => by ring
      --> ⊢ O i a / (√(l i) * √(l j)) * (l j * O j a) = l j / (√(l i) * √(l j)) * (O i a * O j a)
      · ring
    --> ⊢ l j / (√(l i) * √(l j)) * ∑ a ∈ range n, O i a * O j a = if i = j then 1 else 0
    rw [(S i hi j hj).1]; /-> ⊢ (l j / (√(l i) * √(l j)) * if i = j then 1 else 0) = if i = j then 1 else 0 -/ split_ifs with e <;> simp [e, mul_self_sqrt (L j hj).1.le, (L j hj).1.ne']
  have K (w : ℕ → ℝ) (Φ) (h : Ex n f Φ) : trP n (fun i j => if i = j then w i * l i else 0) φ Φ = trP n (fun a b => ∑ i ∈ range n, O i a * (w i * O i b)) f Φ := by
    rw [trP_diag, trP, ← h.tr]; refine sc fun i hi => ?_
    --> i : ℕ;  hi : i < n  ⊢ w i * l i * Φ (φ i) (φ i) = Φ (lc n (O i) f) (lc n (fun j => w i * O i j) f)
    simp only [φ, h _ _, mul_sum]; refine sc fun _ _ => sc fun _ _ => ?_
    --> x✝² : x✝³ < n;  x✝ : x✝¹ < n
    --> ⊢ w i * l i * (O i x✝³ / √(l i) * Φ (f x✝³) (f x✝¹) * (O i x✝¹ / √(l i))) = O i x✝³ * Φ (f x✝³) (f x✝¹) * (w i * O i x✝¹)
    have := (L i hi).1; field_simp; rw [sq_sqrt this.le]; /-> this : 0 < l i  ⊢ w i * l i * O i x✝³ * Φ (f x✝³) (f x✝¹) * O i x✝¹ = w i * O i x✝³ * l i * Φ (f x✝³) (f x✝¹) * O i x✝¹ -/ ring
  have A (Φ) (h : Ex n f Φ) : trP n (fun i j => if i = j then l i * l i else 0) φ Φ = trP n (fun i j => ip (f i) (f j)) f Φ := by
    rw [K _ _ h]; refine sc fun a ha => sc fun b hb => ?_; congr 1; dsimp only
    --> a : ℕ;  ha : a < n;  b : ℕ;  hb : b < n  ⊢ ∑ i ∈ range n, O i a * (l i * O i b) = ip (f a) (f b)
    rw [sc fun i hi => by rw [← (S i hi b hb).2.2, mul_sum], sum_comm]
    --> ⊢ ∑ y ∈ range n, ∑ x ∈ range n, O x a * (ip (f b) (f y) * O x y) = ip (f a) (f b)
    simp only [mul_left_comm (O _ a), ← mul_sum]; rw [sc fun c hc => by rw [(S a ha c hc).2.1]]; /-> ⊢ (∑ i ∈ range n, ip (f b) (f i) * if a = i then 1 else 0) = ip (f a) (f b) -/ simp [ha, ip_comm]
  have B (Φ) (h : Ex n f Φ) : trP n (fun i j => if i = j then 1 * l i else 0) φ Φ = trP n (fun i j => if i = j then 1 else 0) f Φ := by
    rw [K _ _ h]; /-> ⊢ trP n (fun a b => ∑ i ∈ range n, O i a * (1 * O i b)) f Φ = trP n (fun i j => if i = j then 1 else 0) f Φ -/ exact sc fun a ha => sc fun b hb => by simp only [one_mul, (S a ha b hb).2.1]
  have a1 : _ = dF n f := (trP_two r (fun _ _ => lc_rapid r) A).1
  --> a1 : (trP n (fun i j => if i = j then l i * l i else 0) (fun x => lc n (fun a => O x a / √(l x)) f) fun a b => trP n (fun i j => if i = j then l i * l i else 0) (fun x => lc n (fun a => O x a / √(l x)) f) fun c d => cou (a * b) (c * d)) = dF n f
  have a2 := (trP_two (g := φ) r (fun _ _ => lc_rapid r) B).2
  --> a2 : (trP n (fun i j => if i = j then 1 * l i else 0) φ fun a b => trP n (fun i j => if i = j then 1 * l i else 0) φ fun c d => cou (a * c) (b * d)) = trP n (fun i j => if i = j then 1 else 0) f fun a b => trP n (fun i j => if i = j then 1 else 0) f fun c d => cou (a * c) (b * d)
  have a3 : _ = trF n kin f := A _ (kinB.ex fun i _ => (hf i).trial)
  --> a3 : trP n (fun i j => if i = j then l i * l i else 0) φ kin = trF n kin f
  have a4 : _ = trF n (wp VN) f := A _ ((wpB VN_w).ex r)
  --> a4 : trP n (fun i j => if i = j then l i * l i else 0) φ (wp VN) = trF n (wp VN) f
  have a5 : _ = trF n ip f := A _ (ipB.ex r)
  --> a5 : trP n (fun i j => if i = j then l i * l i else 0) φ ip = trF n ip f
  simp only [trP_diag, one_mul] at a1 a2 a3 a4 a5
  --> a1 : ∑ i ∈ range n, l i * l i * ∑ i_1 ∈ range n, l i_1 * l i_1 * cou (lc n (fun a => O i a / √(l i)) f * lc n (fun a => O i a / √(l i)) f) (lc n (fun a => O i_1 a / √(l i_1)) f * lc n (fun a => O i_1 a / √(l i_1)) f) = dF n f
  --> a2 : ∑ i ∈ range n, l i * ∑ i_1 ∈ range n, l i_1 * cou (φ i * φ i_1) (φ i * φ i_1) = ∑ x ∈ range n, ∑ x_1 ∈ range n, cou (f x * f x_1) (f x * f x_1)
  --> a3 : ∑ i ∈ range n, l i * l i * kin (φ i) (φ i) = trF n kin f
  --> a4 : ∑ i ∈ range n, l i * l i * wp VN (φ i) (φ i) = trF n (wp VN) f
  --> a5 : ∑ i ∈ range n, l i * l i * ip (φ i) (φ i) = trF n ip f
  have g2 (i j) : g i * g j = t * (l i * l j) := by rw [mul_mul_mul_comm, mul_self_sqrt t0.le]
  have T (i) : Test (φ i) := by unfold φ lc; /-> ⊢ Test fun x => ∑ i_1 ∈ range n, (fun a => O i a / √(l i)) i_1 * f i_1 x -/ fun_prop
  refine ⟨n, fun i => g i^2, fun i => φ i, ⟨⟨fun i => ⟨(T i).1, (T i).2⟩, fun i j => by simpa [Fin.ext_iff, ip] using on i i.2 j j.2⟩, fun i => ⟨sq_nonneg _, by simpa only [sq, g2] using (L i i.2).2⟩, ?_⟩, ?_⟩
  --> ⊢ 2 * ∑ i, (fun i => g ↑i ^ 2) i = ↑21
  · rw [← sum_range (fun i => g i^2)]; rw [sc fun i hi => by rw [on i hi i hi, if_pos rfl, mul_one]] at a5
    --> a5 : ∑ i ∈ range n, l i * l i = trF n ip f  ⊢ 2 * ∑ i ∈ range n, g i ^ 2 = ↑21
    simp only [sq, g2, ← mul_sum, a5, tr]; /-> ⊢ 2 * (21 / 2) = ↑21 -/ norm_num
  --> ⊢ (muller nuclei (fun i => g ↑i ^ 2) fun i => φ ↑i) < E
  rw [muller_eq φ fun i hi => mul_nonneg (sqrt_nonneg _) (L i hi).1.le]
  --> ⊢ mul2 n (fun i => √t * l i) φ < E
  refine lt_of_eq_of_lt ?_ G.1
  --> ⊢ mul2 n (fun i => √t * l i) φ = eF n f t
  have r2 : ∀ i < n, Rapid fun x => φ i x * φ i x := fun i _ => rmul (T i).rapid (T i).rapid
  change mul2 n g φ = _
  --> ⊢ mul2 n g φ = eF n f t
  rw [eF, ← a1, xF, ← a2, ← a3, ← a4, mul2, rho1, ip_lc VN_w r2, couB.ll r2 r2]
  simp only [sq (g _), g2, mul_sub, mul_sum, ← add_sub_assoc, wp, ip, Pi.mul_def, φ]
  congr! 1
  · congr! 1
    · congr! 1
      --> ⊢ nuclearRepulsion nuclei + ∑ x ∈ range n, t * (l x * l x) * kin (lc n (fun a => O x a / √(l x)) f) (lc n (fun a => O x a / √(l x)) f) = nuclearRepulsion nuclei + ∑ i ∈ range n, t * (l i * l i * kin (lc n (fun a => O i a / √(l i)) f) (lc n (fun a => O i a / √(l i)) f))
      · congr 1; /-> ⊢ ∑ x ∈ range n, t * (l x * l x) * kin (lc n (fun a => O x a / √(l x)) f) (lc n (fun a => O x a / √(l x)) f) = ∑ i ∈ range n, t * (l i * l i * kin (lc n (fun a => O i a / √(l i)) f) (lc n (fun a => O i a / √(l i)) f)) -/ exact sc fun _ _ => by ring
      --> ⊢ ∑ i ∈ range n, 2 * (t * (l i * l i) * ∫ (x : Space), VN x * (lc n (fun a => O i a / √(l i)) f x * lc n (fun a => O i a / √(l i)) f x)) = ∑ i ∈ range n, t * (2 * (l i * l i * ∫ (x : Space), VN x * (lc n (fun a => O i a / √(l i)) f x * lc n (fun a => O i a / √(l i)) f x)))
      · exact sc fun _ _ => by ring
    · exact sc fun _ _ => sc fun _ _ => by ring
  · exact sc fun _ _ => sc fun _ _ => by ring
theorem cou_lim {F G : ℕ → Fn} {f g : Fn} (a : Converges F f) (b : Converges G g) (rF : ∀ n, Rapid (F n)) (rG : ∀ n, Rapid (G n)) (rf : Rapid f) (rg : Rapid g) :
    Filter.Tendsto (fun n => cou (F n) (G n)) .atTop (𝓝 (cou f g)) := by
  have e {f g : Fn} (a : Rapid f) (b : Rapid g) : cou f g = ∫ p : Space × Space, 1/‖p.1-p.2‖ * (f p.1 * g p.2) := by
    have := integral_prod _ (iact_int (K := fun x => 1/‖x‖) (by fun_prop) a b)
    --> this : ∫ (z : Space × Space), f z.1 * g z.2 * (1 / ‖z.1 - z.2‖) ∂volume.prod volume = ∫ (x : Space) (y : Space), f (x, y).1 * g (x, y).2 * (1 / ‖(x, y).1 - (x, y).2‖)
    simp only [mul_comm (1/_ : ℝ), mul_one_div] at this ⊢; /-> this : ∫ (z : Space × Space), f z.1 * g z.2 / ‖z.1 - z.2‖ ∂volume.prod volume = ∫ (x : Space) (y : Space), f x * g y / ‖x - y‖  ⊢ cou f g = ∫ (p : Space × Space), f p.1 * g p.2 / ‖p.1 - p.2‖ -/ exact this.symm
  simp only [e rf rg, e (rF _) (rG _)]
  --> ⊢ Filter.Tendsto (fun n => ∫ (p : Space × Space), 1 / ‖p.1 - p.2‖ * (F n p.1 * G n p.2)) Filter.atTop (𝓝 (∫ (p : Space × Space), 1 / ‖p.1 - p.2‖ * (f p.1 * g p.2)))
  have : (volume : Measure (Space × Space)).IsAddHaarMeasure := Measure.prod.instIsAddHaarMeasure _ _
  refine Converges.integral_mul (F := fun n (p : Space × Space) => F n p.1 * G n p.2) ⟨fun n => ((a.measurable n).comp measurable_fst).mul ((b.measurable n).comp measurable_snd), fun k => ?_, ?_⟩ (by fun_prop)
  --> k : ℕ  ⊢ ∃ C, ∀ (n : ℕ) (x : Space × Space), (1 + ‖x‖) ^ k * |F n x.1 * G n x.2| ≤ C
  · obtain ⟨C, c⟩ := a.decay k; obtain ⟨D, d⟩ := b.decay k
    --> C : ℝ;  c : ∀ (n : ℕ) (x : Space), (1 + ‖x‖) ^ k * |F n x| ≤ C;  D : ℝ
    --> d : ∀ (n : ℕ) (x : Space), (1 + ‖x‖) ^ k * |G n x| ≤ D
    refine ⟨C*D, fun n p => le_trans ?_ (mul_le_mul (c n p.1) (d n p.2) (by positivity) (le_trans (by positivity) (c n p.1)))⟩
    --> n : ℕ;  p : Space × Space
    --> ⊢ (1 + ‖p‖) ^ k * |F n p.1 * G n p.2| ≤ (1 + ‖p.1‖) ^ k * |F n p.1| * ((1 + ‖p.2‖) ^ k * |G n p.2|)
    rw [mul_mul_mul_comm, ← mul_pow, abs_mul]; gcongr
    --> ⊢ 1 + ‖p‖ ≤ (1 + ‖p.1‖) * (1 + ‖p.2‖)
    rw [Prod.norm_def]; /-> ⊢ 1 + max ‖p.1‖ ‖p.2‖ ≤ (1 + ‖p.1‖) * (1 + ‖p.2‖) -/ rcases max_choice ‖p.1‖ ‖p.2‖ with h | h <;> rw [h] <;> nlinarith [norm_nonneg p.1, norm_nonneg p.2]
  --> ⊢ ∀ᵐ (x : Space × Space), Filter.Tendsto (fun x_1 => F x_1 x.1 * G x_1 x.2) Filter.atTop (𝓝 (f x.1 * g x.2))
  · filter_upwards [Measure.quasiMeasurePreserving_fst.ae a.tendsto, Measure.quasiMeasurePreserving_snd.ae b.tendsto] with p x y using x.mul y
theorem up_trial {n E} {f : ℕ → Fn} (hf : ∀ i, Trial (f i)) (t0 : 0 < trF n ip f) (G : Good n f E (21/2/trF n ip f)) : Below E := by
  choose F h using fun i => (hf i).exists_approximates
  --> F : ℕ → ℕ → Space → ℝ;  h : ∀ (i : ℕ), Approximates (F i) (f i)
  have I (i j) : Filter.Tendsto (fun m => ip (F i m) (F j m)) .atTop (𝓝 (ip (f i) (f j))) := ((h i).value.mul (h j).value).integral
  have T {Φ : ℕ → (Fn) → (Fn) → ℝ} {Ψ : (Fn) → (Fn) → ℝ} (H : ∀ i j, Filter.Tendsto (fun m => Φ m (F i m) (F j m)) .atTop (𝓝 (Ψ (f i) (f j)))) :
      Filter.Tendsto (fun m => trF n (Φ m) (F · m)) .atTop (𝓝 (trF n Ψ f)) := tendsto_finsetSum _ fun i _ => tendsto_finsetSum _ fun j _ => (I i j).mul (H i j)
  have C (i j k l) : Filter.Tendsto (fun m => cou (F i m * F j m) (F k m * F l m)) .atTop (𝓝 (cou (f i * f j) (f k * f l))) :=
    cou_lim ((h i).value.mul (h j).value) ((h k).value.mul (h l).value) (fun m => rmul ((h i).test m).rapid ((h j).test m).rapid) (fun m => rmul ((h k).test m).rapid ((h l).test m).rapid) (rmul (hf i).rapid (hf j).rapid) (rmul (hf k).rapid (hf l).rapid)
  have N := T (Φ := fun _ => ip) (Ψ := ip) I
  --> N : Filter.Tendsto (fun m => trF n ip fun x => F x m) Filter.atTop (𝓝 (trF n ip f))
  have t := (tendsto_const_nhds (x := (21/2:ℝ))).div N t0.ne'
  --> t : Filter.Tendsto ((fun x => 21 / 2) / fun m => trF n ip fun x => F x m) Filter.atTop (𝓝 (21 / 2 / trF n ip f))
  have k := T (Φ := fun _ => kin) (Ψ := kin) fun i j => ((h i).tendsto_form₁ (h j) (by fun_prop)).const_mul 2
  --> k : Filter.Tendsto (fun m => trF n kin fun x => F x m) Filter.atTop (𝓝 (trF n kin f))
  have v := T (Φ := fun _ => wp VN) (Ψ := wp VN) fun i j => ((h i).value.mul (h j).value).integral_mul VN_w
  --> v : Filter.Tendsto (fun m => trF n (wp VN) fun x => F x m) Filter.atTop (𝓝 (trF n (wp VN) f))
  have d := T (Φ := fun m a b => trF n (fun c d => cou (a*b) (c*d)) (F · m)) (Ψ := fun a b => trF n (fun c d => cou (a*b) (c*d)) f) fun i j =>
    T (Φ := fun m c d => cou (F i m * F j m) (c*d)) (Ψ := fun c d => cou (f i * f j) (c*d)) (C i j)
  --> d : Filter.Tendsto (fun m => trF n (fun a b => trF n (fun c d => cou (a * b) (c * d)) fun x => F x m) fun x => F x m) Filter.atTop (𝓝 (trF n (fun a b => trF n (fun c d => cou (a * b) (c * d)) f) f))
  have x := tendsto_finsetSum (range n) fun i _ => tendsto_finsetSum (range n) fun j _ => C i j i j
  --> x : Filter.Tendsto (fun b => ∑ c ∈ range n, ∑ c_1 ∈ range n, cou (F c b * F c_1 b) (F c b * F c_1 b)) Filter.atTop (𝓝 (∑ c ∈ range n, ∑ c_1 ∈ range n, cou (f c * f c_1) (f c * f c_1)))
  have e := (((t.mul (k.sub (v.const_mul 2))).const_add (nuclearRepulsion nuclei)).add ((((t.pow 2).const_mul 2).mul d).sub (t.mul x))).eventually_lt_const G.1
  have s (i) := tendsto_finsetSum (range n) fun j _ => (I i j).abs
  --> s : ∀ (i : ℕ), Filter.Tendsto (fun b => ∑ c ∈ range n, |ip (F i b) (F c b)|) Filter.atTop (𝓝 (∑ c ∈ range n, |ip (f i) (f c)|))
  have al := (Filter.eventually_all_finset (range n)).2 fun i hi => ((s i).eventually_lt ((I i i).const_mul 2) (G.2 i (mem_range.1 hi)).1).and ((t.mul ((s i).pow 2)).eventually_lt_const (G.2 i (mem_range.1 hi)).2)
  --> al : ∀ᶠ (x : ℕ) in Filter.atTop, ∀ i ∈ range n, ∑ c ∈ range n, |ip (F i x) (F c x)| < 2 * ip (F i x) (F i x) ∧ ((fun x => 21 / 2) / fun m => trF n ip fun x => F x m) x * (∑ c ∈ range n, |ip (F i x) (F c x)|) ^ 2 < 1
  obtain ⟨m, a, b, c⟩ := ((N.eventually_const_lt t0).and (e.and al)).exists
  --> m : ℕ;  a : 0 < trF n ip fun x => F x m
  --> c : ∀ i ∈ range n, ∑ c ∈ range n, |ip (F i m) (F c m)| < 2 * ip (F i m) (F i m) ∧ ((fun x => 21 / 2) / fun m => trF n ip fun x => F x m) m * (∑ c ∈ range n, |ip (F i m) (F c m)|) ^ 2 < 1
  exact up_test (f := (F · m)) (t := 21/2/trF n ip (F · m)) (fun i => (h i).test m) (by positivity) (div_mul_cancel₀ _ a.ne') ⟨b, fun i hi => c i (mem_range.2 hi)⟩
end
end

-- Module UP
def UP.Facts : Prop :=
  (((0 : ℝ) < Numerics.«ut») ∧ (∀ «a» : ℕ, «a» < (Numerics.«un») → ((0 : ℝ) < (Numerics.«us» «a»)))) ∧
  (∀ «i» : ℕ, «i» < (Numerics.«um») → (((∑ «j» ∈ Finset.range (Numerics.«um»), (|(Numerics.«uO» «i» «j»)|)) < ((2 : ℝ) * (Numerics.«uO» «i» «i»))) ∧ ((Numerics.«ut» * ((∑ … (the rest restates the numerics in Lean)
section
noncomputable section
open MeasureTheory QM Real Finset Numerics
set_option maxHeartbeats 500000
theorem tri (n) (f : ℕ → ℕ → ℝ) (h : ∀ a b, f a b = f b a) : ∑ a ∈ range n, ∑ b ∈ range (a+1), tw a b * f a b = ∑ a ∈ range n, ∑ b ∈ range n, f a b := by
  induction n with
  | zero => rfl
  | succ n ih =>
    rw [sum_range_succ, ih, sum_range_succ (fun b => tw n b * _), sc (f := fun b => tw n b * f n b) (g := fun b => f b n + f n b) fun b hb => by simp [tw, hb.ne', h b n]; ring]
    simp [sum_range_succ, sum_add_distrib, tw]; ring
theorem boys_tay (z t : ℝ) (z0 : 0 ≤ z) (h : |t| < 0.002) : |boys 0 (z - t) - ∑ k ∈ range 4, t^k / k.factorial * boys k z| ≤ 0.000000000001 := by
  simp only [boys, ← intervalIntegral.integral_const_mul]
  rw [← intervalIntegral.integral_finsetSum fun _ _ => Continuous.intervalIntegrable (by fun_prop) _ _, ← intervalIntegral.integral_sub (Continuous.intervalIntegrable (by fun_prop) _ _) (Continuous.intervalIntegrable (by fun_prop) _ _), ← norm_eq_abs]
  refine (intervalIntegral.norm_integral_le_of_norm_le_const (C := 0.000000000001 * 1) fun w hw => ?_).trans (by norm_num)
  --> w : ℝ;  hw : w ∈ Set.uIoc 0 1
  --> ⊢ ‖w ^ (2 * 0) * rexp (-(z - t) * w ^ 2) - ∑ i ∈ range 4, t ^ i / ↑i.factorial * (w ^ (2 * i) * rexp (-z * w ^ 2))‖ ≤ 1e-12 * 1
  rw [Set.uIoc_of_le zero_le_one] at hw
  --> hw : w ∈ Set.Ioc 0 1
  have a : |t * w^2| ≤ 0.002 := by rw [abs_mul, abs_sq]; /-> ⊢ |t| * w ^ 2 ≤ 2e-3 -/ exact (mul_le_of_le_one_right (abs_nonneg _) (pow_le_one₀ hw.1.le hw.2)).trans h.le
  have b : ‖exp (t*w^2) - ∑ k ∈ range 4, (t*w^2)^k / k.factorial‖ ≤ 0.000000000001 := (Real.exp_bound (by linarith) (by norm_num)).trans (by grw [a]; /-> ⊢ 2e-3 ^ 4 * (↑(Nat.succ 4) / (↑(Nat.factorial 4) * ↑4)) ≤ 1e-12 -/ norm_num [Nat.factorial])
  have c : ‖exp (-z*w^2)‖ ≤ 1 := by rw [norm_eq_abs, abs_exp, exp_le_one_iff]; /-> ⊢ -z * w ^ 2 ≤ 0 -/ nlinarith [sq_nonneg w]
  refine le_trans (le_of_eq (congrArg _ ?_)) (norm_mul_le_of_le b c)
  --> ⊢ … = (rexp (t * w ^ 2) - ∑ k ∈ range 4, (t * w ^ 2) ^ k / ↑k.factorial) * rexp (-z * w ^ 2)
  rw [show -(z-t)*w^2 = t*w^2 + -z*w^2 by ring, exp_add]; simp only [sum_range_succ, sum_range_zero]; ring
theorem ecu_le {q s : ℝ} (hs : 0 < s) (X : Space) : q * ec s (‖X‖^2) ≤ ecu q s (‖X‖^2) := by
  simp only [ecu]; generalize bfind _ _ _ _ = i; split_ifs with h; swap; /-> i : ℕ;  h : ¬|bgr i - ‖X‖ ^ 2 / s| < 2e-3  ⊢ q * ec s (‖X‖ ^ 2) ≤ q * ec s (‖X‖ ^ 2) -/ rfl
  --> i : ℕ;  h : |bgr i - ‖X‖ ^ 2 / s| < 2e-3
  --> ⊢ q * ec s (‖X‖ ^ 2) ≤ c2p / √s * (q * (bta i 0 + (bgr i - ‖X‖ ^ 2 / s) * (bta i 1 + (bgr i - ‖X‖ ^ 2 / s) * (bta i 2 + (bgr i - ‖X‖ ^ 2 / s) * bta i 3))) + |q| * 1e-12)
  have B := boys_tay (bgr i) _ (by unfold bgr; positivity) h
  --> B : |boys 0 (bgr i - (bgr i - ‖X‖ ^ 2 / s)) - ∑ k ∈ range 4, (bgr i - ‖X‖ ^ 2 / s) ^ k / ↑k.factorial * boys k (bgr i)| ≤ 1e-12
  have B := (le_abs_self (q * _)).trans ((abs_mul _ _).trans_le (mul_le_mul_of_nonneg_left B (abs_nonneg _)))
  --> B : q * (… - …) ≤ |q| * 1e-12
  have e : X 0^2 + X 1^2 + X 2^2 = ‖X‖^2 := by rw [EuclideanSpace.norm_sq_eq]; simp [Fin.sum_univ_three]
  rw [ec_eq hs, hermiteCoulomb_zero, e, inv_mul_eq_div]; rw [sub_sub_cancel] at B
  --> B : q * (boys 0 (‖X‖ ^ 2 / s) - …) ≤ |q| * 1e-12
  --> ⊢ q * (2 * (1 / √s) / √π * ((-2 * s⁻¹) ^ 0 * boys 0 (‖X‖ ^ 2 / s))) ≤ …
  simp only [sum_range_succ, sum_range_zero] at B; simp only [bta, c2p]
  --> B : q * (boys 0 (‖X‖ ^ 2 / s) - (0 + (bgr i - ‖X‖ ^ 2 / s) ^ 0 / ↑(Nat.factorial 0) * boys 0 (bgr i) + (bgr i - ‖X‖ ^ 2 / s) ^ 1 / ↑(Nat.factorial 1) * boys 1 (bgr i) + (bgr i - ‖X‖ ^ 2 / s) ^ 2 / ↑(Nat.factorial 2) * boys 2 (bgr i) + (bgr i - ‖X‖ ^ 2 / s) ^ 3 / ↑(Nat.factorial 3) * boys 3 (bgr i))) ≤ |q| * 1e-12
  --> ⊢ … ≤ 2 / √π / √s * (q * (boys 0 (bgr i) / ↑(Nat.factorial 0) + (bgr i - ‖X‖ ^ 2 / s) * (boys 1 (bgr i) / ↑(Nat.factorial 1) + (bgr i - ‖X‖ ^ 2 / s) * (boys 2 (bgr i) / ↑(Nat.factorial 2) + (bgr i - ‖X‖ ^ 2 / s) * (boys 3 (bgr i) / ↑(Nat.factorial 3))))) + |q| * 1e-12)
  linear_combination mul_le_mul_of_nonneg_left B (show 0 ≤ 2/√π/√s by positivity)
theorem upper_ok (F : UP.Facts) : Below upper := by
  obtain ⟨⟨t0, s⟩, D, E, -⟩ := F
  --> t0 : 0 < ut;  s : ∀ a < un, 0 < us a
  --> D : ∀ i < um, ∑ j ∈ range um, |uO i j| < 2 * uO i i ∧ ut * (∑ j ∈ range um, |uO i j|) ^ 2 < 1
  --> E : enuc + ut * ∑ a ∈ range un, ∑ b ∈ range un, uP a b * (uT a b - 2 * (uS a b * ∑ n ∈ range 6, nz n * ec (uW a b) (dd (uX a b 0 - nx n 0) (uX a b 1 - nx n 1) (uX a b 2 - nx n 2)))) + ut / 2 * ∑ a ∈ range un, ∑ c ∈ range (a + 1), tw a c * uF2 a c < upper
  have le : ∑ a ∈ range un, ∑ c ∈ range (a+1), tw a c * uF a c ≤ ∑ a ∈ range un, ∑ c ∈ range (a+1), tw a c * uF2 a c := by
    have T {a b : ℕ} {x y : ℝ} (h : x ≤ y) : tw a b * x ≤ tw a b * y := mul_le_mul_of_nonneg_left h (by unfold tw; /-> a b : ℕ;  x y : ℝ;  h : x ≤ y  ⊢ 0 ≤ ↑(if a = b then 1 else 2) -/ split <;> norm_num)
    refine sle fun a ha => sle fun c hc => T ?_; rw [uF, uF2, if_pos hc, if_pos hc]
    --> a : ℕ;  ha : a < un;  c : ℕ;  hc : c < a + 1
    --> ⊢ ∑ b ∈ range (a + 1), tw a b * (uS a b * ∑ d ∈ range (c + 1), tw c d * uE a b c d) ≤ ∑ b ∈ range (a + 1), tw a b * (uS a b * ∑ d ∈ range (c + 1), tw c d * uE2 a b c d)
    refine sle fun b hb => T (mul_le_mul_of_nonneg_left (sle fun d hd => T ?_) (hk_pos (add_pos (s a ha) (s b (by omega))) _).le)
    --> b : ℕ;  hb : b < a + 1;  d : ℕ;  hd : d < c + 1  ⊢ uE a b c d ≤ uE2 a b c d
    have := s a ha; have := s b (by omega); have := s c (by omega); have := s d (by omega)
    --> this✝² : 0 < us a;  this✝¹ : 0 < us b;  this✝ : 0 < us c;  this : 0 < us d
    rw [uE, uE2, ← dd_vec]; /-> ⊢ uS c d * (uQ a b * uP c d - uG a c * uG b d - uG a d * uG b c) * ec (uW a b + uW c d) (‖vec (uX a b) - vec (uX c d)‖ ^ 2) ≤ ecu (uS c d * (uQ a b * uP c d - uG a c * uG b d - uG a d * uG b c)) (uW a b + uW c d) (‖vec (uX a b) - vec (uX c d)‖ ^ 2) -/ exact ecu_le (by unfold uW; positivity) _
  replace E := lt_of_le_of_lt (add_le_add le_rfl (mul_le_mul_of_nonneg_left le (half_pos t0).le)) E
  --> E : … + ut / 2 * ∑ a ∈ range un, ∑ c ∈ range (a + 1), tw a c * uF a c < upper
  let g (a) := GG (us a) (vec (ux a))
  let f (i) := lc un (uC i) g
  have r : ∀ a < un, Rapid (g a) := fun a h => GG_r (s a h)
  have O (i j) : ip (f i) (f j) = uO i j := by
    rw [ipB.ll r r]; refine sc fun a ha => ?_; rw [uCS, mul_sum]; /-> a : ℕ;  ha : a < un  ⊢ ∑ j_1 ∈ range un, uC i a * ip (g a) (g j_1) * uC j j_1 = ∑ i_1 ∈ range un, uC i a * (uS a i_1 * uC j i_1) -/ exact sc fun b hb => by rw [ip_GG (s a ha) (s b hb), dd_vec, mul_assoc]; /-> b : ℕ;  hb : b < un  ⊢ uC i a * (hk (us a + us b) (dd (ux a 0 - ux b 0) (ux a 1 - ux b 1) (ux a 2 - ux b 2)) * uC j b) = uC i a * (uS a b * uC j b) -/ rfl
  have t : 21/2/trF um ip f = ut := by simp [trF, O, ut]
  refine up_trial (f := f) (n := um) (fun _ => lc_trial fun a h => GG_t (s a h)) (by rw [← t] at t0; exact (div_pos_iff_of_pos_left (by norm_num)).1 t0) ?_
  --> ⊢ Good um f upper (21 / 2 / trF um ip f)
  rw [t]; refine ⟨lt_of_eq_of_lt ?_ E, by simp only [O]; /-> ⊢ ∀ i < um, ∑ x ∈ range um, |uO i x| < 2 * uO i i ∧ ut * (∑ x ∈ range um, |uO i x|) ^ 2 < 1 -/ exact D⟩
  --> ⊢ eF um f ut = enuc + ut * ∑ a ∈ range un, ∑ b ∈ range un, uP a b * (uT a b - 2 * (uS a b * ∑ n ∈ range 6, nz n * ec (uW a b) (dd (uX a b 0 - nx n 0) (uX a b 1 - nx n 1) (uX a b 2 - nx n 2)))) + ut / 2 * ∑ a ∈ range un, ∑ c ∈ range (a + 1), tw a c * uF a c
  have A (Φ) (h : Ex un g Φ) : trP um (fun i j => ip (f i) (f j)) f Φ = trP un uP g Φ := by simp only [O]; /-> ⊢ trP um (fun i j => uO i j) f Φ = trP un uP g Φ -/ exact h.tr2 um uC uO
  have B (Φ) (h : Ex un g Φ) : trP um (fun i j => if i = j then 1 else 0) f Φ = trP un uG g Φ := by simp only [trP_diag, one_mul]; /-> ⊢ ∑ x ∈ range um, Φ (f x) (f x) = trP un uG g Φ -/ exact h.tr um uC uC
  have a1 : dF um f = _ := (trP_two (g := f) r (fun _ _ => lc_rapid r) A).1
  --> a1 : dF um f = trP un uP g fun a b => trP un uP g fun c d => cou (a * b) (c * d)
  have a2 := (trP_two (g := f) r (fun _ _ => lc_rapid r) B).2
  --> a2 : (trP um (fun i j => if i = j then 1 else 0) f fun a b => trP um (fun i j => if i = j then 1 else 0) f fun c d => cou (a * c) (b * d)) = trP un uG g fun a b => trP un uG g fun c d => cou (a * c) (b * d)
  have a3 : trF um kin f = _ := A _ (kinB.ex fun a h => GG_t (s a h))
  --> a3 : trF um kin f = trP un uP g kin
  have a4 : trF um (wp VN) f = _ := A _ ((wpB VN_w).ex r)
  --> a4 : trF um (wp VN) f = trP un uP g (wp VN)
  simp only [trP_diag, one_mul] at a2
  --> a2 : ∑ x ∈ range um, ∑ x_1 ∈ range um, cou (f x * f x_1) (f x * f x_1) = …
  have w {a b} (ha : a < un) (hb : b < un) : 0 < uW a b := by have := s a ha; have := s b hb; unfold uW; /-> this✝ : 0 < us a;  this : 0 < us b  ⊢ 0 < us a * us b / (us a + us b) -/ positivity
  have m {a b} (ha : a < un) (hb : b < un) (x) : g a x * g b x = uS a b * GG (uW a b) (vec (uX a b)) x := by
    rw [GG_mul (s a ha) (s b hb), mid_vec, dd_vec]; /-> ⊢ hk (us a + us b) (dd (ux a 0 - ux b 0) (ux a 1 - ux b 1) (ux a 2 - ux b 2)) * GG (us a * us b / (us a + us b)) (vec fun k => (us b * ux a k + us a * ux b k) / (us a + us b)) x = … -/ rfl
  rw [eF, a1, xF, a2, a3, a4, enuc_eq]
  --> ⊢ enuc + ut * (trP un uP g kin - 2 * trP un uP g (wp VN)) + ((2 * ut ^ 2 * trP un uP g fun a b => trP un uP g fun c d => cou (a * b) (c * d)) - ut * trP un uG g fun a b => trP un uG g fun c d => cou (a * c) (b * d)) = …
  refine congrArg₂ _ (congrArg _ (congrArg _ ?_)) ?_
  --> ⊢ trP un uP g kin - 2 * trP un uP g (wp VN) = …
  · simp only [trP, mul_sum (a := (2:ℝ)), ← sum_sub_distrib]; refine sc fun a ha => sc fun b hb => ?_
    --> a : ℕ;  ha : a < un;  b : ℕ;  hb : b < un
    --> ⊢ uP a b * kin (g a) (g b) - 2 * (uP a b * wp VN (g a) (g b)) = …
    have k := kin_GG (k := 0) (A := vec (ux b)) (s b hb) (GG_t (A := vec (ux a)) (s a ha))
    --> k : kin (GG (us b) (vec (ux b))) (GG (us a) (vec (ux a))) + 0 * ip (GG (us b) (vec (ux b))) (GG (us a) (vec (ux a))) = ip (BG 0 (us b) (vec (ux b))) (GG (us a) (vec (ux a)))
    rw [zero_mul, add_zero, ip_comm, ip_BG (s a ha) (s b hb), dd_vec, kinB.symm (GG_t (s b hb)) (GG_t (s a ha))] at k
    --> k : kin (GG (us a) (vec (ux a))) (GG (us b) (vec (ux b))) = Numerics.hb 0 (us a + us b) (dd (ux a 0 - ux b 0) (ux a 1 - ux b 1) (ux a 2 - ux b 2))
    have v : wp VN (g a) (g b) = uS a b * ip VN (GG (uW a b) (vec (uX a b))) := by simp only [wp, m ha hb, ip, mul_left_comm (VN _), integral_const_mul]
    rw [v, VN_ip (GG_r (w ha hb))]; simp only [g, k, ip_pole (w ha hb), dd_vec, uT]; ring
  --> ⊢ ((2 * ut ^ 2 * trP un uP g fun a b => trP un uP g fun c d => cou (a * b) (c * d)) - ut * trP un uG g fun a b => trP un uG g fun c d => cou (a * c) (b * d)) = ut / 2 * ∑ a ∈ range un, ∑ c ∈ range (a + 1), tw a c * uF a c
  let I (a b c d) := uS a b * uS c d * ec (uW a b + uW c d) (‖vec (uX a b) - vec (uX c d)‖^2)
  have cI {a b c d} (ha : a < un) (hb : b < un) (hc : c < un) (hd : d < un) : cou (g a * g b) (g c * g d) = I a b c d := by
    simp only [I, ← cou_GG (w ha hb) (w hc hd), cou, Pi.mul_apply, m ha hb, m hc hd, ← integral_const_mul]; congr! 4; /-> x✝¹ x✝ : Space  ⊢ uS a b * GG (uW a b) (vec (uX a b)) x✝¹ * (uS c d * GG (uW c d) (vec (uX c d)) x✝) / ‖x✝¹ - x✝‖ = uS a b * uS c d * (GG (uW a b) (vec (uX a b)) x✝¹ * GG (uW c d) (vec (uX c d)) x✝ / ‖x✝¹ - x✝‖) -/ ring
  have sS (a b) : uS a b = uS b a := by simp only [uS, dd]; /-> ⊢ hk (us a + us b) ((ux a 0 - ux b 0) * (ux a 0 - ux b 0) + (ux a 1 - ux b 1) * (ux a 1 - ux b 1) + (ux a 2 - ux b 2) * (ux a 2 - ux b 2)) = hk (us b + us a) ((ux b 0 - ux a 0) * (ux b 0 - ux a 0) + (ux b 1 - ux a 1) * (ux b 1 - ux a 1) + (ux b 2 - ux a 2) * (ux b 2 - ux a 2)) -/ congr 1 <;> ring
  have sW (a b) : uW a b = uW b a := by simp only [uW]; /-> ⊢ us a * us b / (us a + us b) = us b * us a / (us b + us a) -/ ring
  have sX (a b) : uX a b = uX b a := by ext; simp only [uX]; /-> ⊢ (us b * ux a x✝ + us a * ux b x✝) / (us a + us b) = (us a * ux b x✝ + us b * ux a x✝) / (us b + us a) -/ ring
  have sG (a b) : uG a b = uG b a := by simp only [uG, mul_comm]
  have sP (a b) : uP a b = uP b a := by
    simp only [uP, uOC, mul_sum, ← O]; rw [sum_comm]; /-> ⊢ ∑ y ∈ range um, ∑ x ∈ range um, uC x a * (ip (f x) (f y) * uC y b) = ∑ x ∈ range um, ∑ i ∈ range um, uC x b * (ip (f x) (f i) * uC i a) -/ exact sc fun i _ => sc fun j _ => by rw [ip_comm]; /-> i : ℕ;  x✝¹ : i < um;  j : ℕ;  x✝ : j < um  ⊢ uC j a * (ip (f i) (f j) * uC i b) = uC i b * (ip (f i) (f j) * uC j a) -/ ring
  let e (a b c d) := (4*ut*uP a b * uP c d - uG a c * uG b d - uG a d * uG b c) * I a b c d
  have sI (a b c d) : I a b c d = I a b d c := by simp only [I, sS c d, sW c d, sX c d]
  have e1 (a b c d) : e a b c d = e a b d c := by simp only [e, sI a b c d, sP c d]; /-> ⊢ (4 * ut * uP a b * uP d c - uG a c * uG b d - uG a d * uG b c) * I a b d c = (4 * ut * uP a b * uP d c - uG a d * uG b c - uG a c * uG b d) * I a b d c -/ ring
  have e2 (a b c d) : e a b c d = e c d a b := by simp only [e, I, sG c, sG d, add_comm (uW c d), norm_sub_rev (vec (uX c d))]; /-> ⊢ (4 * ut * uP a b * uP c d - uG a c * uG b d - uG a d * uG b c) * (uS a b * uS c d * ec (uW a b + uW c d) (‖vec (uX a b) - vec (uX c d)‖ ^ 2)) = (4 * ut * uP c d * uP a b - uG a c * uG b d - uG b c * uG a d) * (uS c d * uS a b * ec (uW a b + uW c d) (‖vec (uX a b) - vec (uX c d)‖ ^ 2)) -/ ring
  have T : ∑ a ∈ range un, ∑ c ∈ range (a+1), tw a c * uF a c = ∑ a ∈ range un, ∑ b ∈ range un, ∑ c ∈ range un, ∑ d ∈ range un, e a b c d := by
    trans ∑ a ∈ range un, ∑ c ∈ range (a+1), tw a c * ∑ b ∈ range (a+1), ∑ d ∈ range (c+1), tw a b * (tw c d * e a b c d)
    --> ⊢ … = ∑ a ∈ range un, ∑ c ∈ range (a + 1), tw a c * ∑ b ∈ range (a + 1), ∑ d ∈ range (c + 1), tw a b * (tw c d * e a b c d)
    · refine sc fun a _ => sc fun c hc => ?_; rw [uF, if_pos hc]; congr 1; simp only [mul_sum]
      --> a : ℕ;  x✝ : a < un;  c : ℕ;  hc : c < a + 1
      --> ⊢ ∑ x ∈ range (a + 1), ∑ i ∈ range (c + 1), tw a x * (uS a x * (tw c i * uE a x c i)) = …
      exact sc fun b _ => sc fun d _ => by simp only [e, I, uE, uQ, dd_vec]; ring
    --> ⊢ ∑ a ∈ range un, ∑ c ∈ range (a + 1), tw a c * ∑ b ∈ range (a + 1), ∑ d ∈ range (c + 1), tw a b * (tw c d * e a b c d) = …
    rw [tri _ _ fun a c => by rw [sum_comm]; /-> a c : ℕ  ⊢ ∑ y ∈ range (c + 1), ∑ x ∈ range (a + 1), tw a x * (tw c y * e a x c y) = ∑ b ∈ range (c + 1), ∑ d ∈ range (a + 1), tw c b * (tw a d * e c b a d) -/ exact sc fun _ _ => sc fun _ _ => by rw [e2]; /-> x✝² : x✝³ < c + 1;  x✝ : x✝¹ < a + 1  ⊢ tw a x✝¹ * (tw c x✝³ * e c x✝³ a x✝¹) = tw c x✝³ * (tw a x✝¹ * e c x✝³ a x✝¹) -/ ring,
      ← tri un (fun a b => ∑ c ∈ range un, ∑ d ∈ range un, e a b c d) fun a b => sc fun c _ => sc fun d _ => by rw [e2, e1, e2]]
    --> ⊢ ∑ a ∈ range un, ∑ b ∈ range un, ∑ b_1 ∈ range (a + 1), ∑ d ∈ range (b + 1), tw a b_1 * (tw b d * e a b_1 b d) = ∑ a ∈ range un, ∑ b ∈ range (a + 1), tw a b * …
    refine sc fun a _ => ?_; rw [sum_comm]; /-> a : ℕ;  x✝ : a < un  ⊢ ∑ y ∈ range (a + 1), ∑ x ∈ range un, ∑ d ∈ range (x + 1), tw a y * (tw x d * e a y x d) = … -/ simp only [← mul_sum, tri _ _ (e1 a _)]
  have p : trP un uP g (fun a b => trP un uP g fun c d => cou (a*b) (c*d)) = ∑ a ∈ range un, ∑ b ∈ range un, ∑ c ∈ range un, ∑ d ∈ range un, uP a b * (uP c d * I a b c d) := by
    simp only [trP, mul_sum]; /-> ⊢ ∑ x ∈ range un, ∑ x_1 ∈ range un, ∑ x_2 ∈ range un, ∑ i ∈ range un, uP x x_1 * (uP x_2 i * cou (g x * g x_1) (g x_2 * g i)) = … -/ exact sc fun a ha => sc fun b hb => sc fun c hc => sc fun d hd => by rw [cI ha hb hc hd]
  have q : trP un uG g (fun a b => trP un uG g fun c d => cou (a*c) (b*d)) = ∑ a ∈ range un, ∑ b ∈ range un, ∑ c ∈ range un, ∑ d ∈ range un, uG a c * (uG b d * I a b c d) := by
    simp only [trP, mul_sum]; refine sc fun a ha => ?_; rw [sum_comm]; /-> a : ℕ;  ha : a < un  ⊢ ∑ y ∈ range un, ∑ x ∈ range un, ∑ i ∈ range un, uG a x * (uG y i * cou (g a * g y) (g x * g i)) = … -/ exact sc fun b hb => sc fun c hc => sc fun d hd => by rw [cI ha hb hc hd]
  have q' (a b) : ∑ c ∈ range un, ∑ d ∈ range un, uG a d * (uG b c * I a b c d) = ∑ c ∈ range un, ∑ d ∈ range un, uG a c * (uG b d * I a b c d) := by
    rw [sum_comm]; /-> ⊢ ∑ y ∈ range un, ∑ x ∈ range un, uG a y * (uG b x * I a b x y) = … -/ exact sc fun _ _ => sc fun _ _ => by rw [sI]
  rw [T, p, q]; simp only [e, sub_mul, mul_assoc, sum_sub_distrib, q', ← mul_sum (a := (4:ℝ)), ← mul_sum (a := ut)]; ring
end
end

-- Module Main
def Main.Facts : Prop :=
  (((-(99.7821 : ℝ)) ≤ (Numerics.«lower»)) ∧ ((Numerics.«upper») ≤ (-(93.9865 : ℝ)))) ∧
  True
theorem Facts.OB (h : _root_.Facts) : OB.Facts :=
  ⟨h.1, h.2.1, h.2.2.1, h.2.2.2.1, h.2.2.2.2.1, h.2.2.2.2.2.1, trivial⟩
theorem Facts.SP (h : _root_.Facts) : SP.Facts :=
  ⟨h.2.2.2.2.2.2.1, h.2.2.2.2.2.2.2.1, trivial⟩
theorem Facts.LV (h : _root_.Facts) : LV.Facts :=
  ⟨h.2.2.2.2.2.2.2.2.1, h.2.2.2.2.2.2.2.2.2.1, h.2.2.2.2.2.2.2.2.2.2.1, trivial⟩
theorem Facts.QB (h : _root_.Facts) : QB.Facts := …  -- left out, as it's much like another proof
theorem Facts.VX (h : _root_.Facts) : VX.Facts :=
  ⟨h.2.2.2.2.2.2.2.2.2.2.2.2.2.2.2.2.1, h.2.2.2.2.2.2.2.2.2.2.2.2.2.2.2.2.2.1, h.2.2.2.2.2.2.2.2.2.2.2.2.2.2.2.2.2.2.1, h.2.2.2.2.2.2.2.2.2.2.2.2.2.2.2.2.2.2.2.1, h.2.2.2.2.2.2.2.2.2.2.2.2.2.2.2.2.2.2.2.2.1, h.2.2.2.2.2.2.2.2.2.2.2.2.2.2.2.2.2.2.2.2.2.1, trivial⟩
theorem Facts.CE (h : _root_.Facts) : CE.Facts := …  -- left out, as it's much like another proof
theorem Facts.LO (h : _root_.Facts) : LO.Facts :=
  ⟨h.2.2.2.2.2.2.2.2.2.2.2.2.2.2.2.2.2.2.2.2.2.2.2.2.2.2.2.2.1, h.2.2.2.2.2.2.2.2.2.2.2.2.2.2.2.2.2.2.2.2.2.2.2.2.2.2.2.2.2.1, h.2.2.2.2.2.2.2.2.2.2.2.2.2.2.2.2.2.2.2.2.2.2.2.2.2.2.2.2.2.2.1, h.2.2.2.2.2.2.2.2.2.2.2.2.2.2.2.2.2.2.2.2.2.2.2.2.2.2.2.2.2.2.2.1, trivial⟩
theorem Facts.UP (h : _root_.Facts) : UP.Facts := …  -- left out, as it's much like another proof
theorem Facts.Main (h : _root_.Facts) : Main.Facts :=
  ⟨h.2.2.2.2.2.2.2.2.2.2.2.2.2.2.2.2.2.2.2.2.2.2.2.2.2.2.2.2.2.2.2.2.2.2.2.1, trivial⟩
section
theorem main : Facts → Claim (-99.7821) ∧ ¬Claim (-93.9865) := fun h => by
  --> ⊢ Claim (-99.7821) ∧ ¬Claim (-93.9865)
  have L := @lower_ok ⟨h.OB, h.QB, h.LV, h.VX, h.SP⟩ h.CE h.LO
  --> L : ∀ {n : ℕ} {w : Fin n → ℝ} {φ : Fin n → Space → ℝ}, IsDensityMatrix 21 w φ → Numerics.lower ≤ muller nuclei w φ
  obtain ⟨n, w, φ, d, e⟩ := upper_ok h.UP
  --> n : ℕ;  w : Fin n → ℝ;  φ : Fin n → Space → ℝ;  d : IsDensityMatrix 21 w φ
  --> e : muller nuclei w φ < Numerics.upper
  obtain ⟨a, b⟩ := h.Main.1
  --> a : -99.7821 ≤ Numerics.lower;  b : Numerics.upper ≤ -93.9865
  refine ⟨le_csInf ⟨_, n, w, φ, d, rfl⟩ ?_, fun c => ?_⟩
  --> ⊢ ∀ b ∈ {E | ∃ n w φ, IsDensityMatrix 21 w φ ∧ E = muller nuclei w φ}, -99.7821 ≤ b
  · rintro _ ⟨n, w, φ, d, rfl⟩; /-> w✝ : Fin n✝ → ℝ;  φ✝ : Fin n✝ → Space → ℝ;  d✝ : IsDensityMatrix 21 w✝ φ✝;  e : muller nuclei w✝ φ✝ < Numerics.upper  ⊢ -99.7821 ≤ muller nuclei w φ -/ linarith [L d]
  --> c : Claim (-93.9865)  ⊢ False
  · have : quantity ≤ muller nuclei w φ := csInf_le ⟨Numerics.lower, by rintro _ ⟨n, w, φ, d, rfl⟩; exact L d⟩ ⟨n, w, φ, d, rfl⟩
    unfold Claim at c; /-> c : -93.9865 ≤ quantity -/ linarith
end
```
